# AlC with bosons: bounds proved in Lean

## Problem

I want rigorous lower and upper bounds on the lowest energy, in hartree, that the following system would have if its 19 electrons were spinless bosons of the same mass and charge: AlC with its nuclei 3.747 bohr apart. The lowest energy is the infimum of the spectrum, whether or not the particles stay together. The nuclei are fixed. The Hamiltonian is the nonrelativistic Coulomb one for point charges, with no other interaction. Energies include the repulsion of the fixed nuclei. The Lean file below gives their positions in bohr, and the masses in electron masses.

## Result

The exact value is between -751.038 and -622.074. The bounds differ by 17% of the size of the lower one.

## The claim in Lean 4

```lean
import Mathlib

open MeasureTheory

abbrev Space := EuclideanSpace ℝ (Fin 3)

/-- `N` quantum particles: their masses, their potential energy, and a condition on their wave function. -/
structure Particles (N : ℕ) where
  mass : Fin N → ℝ
  potential : (Fin N → Space) → ℝ
  Allowed : ((Fin N → Space) → ℝ) → Prop

def Particles.IsState {N : ℕ} (S : Particles N) (ψ : (Fin N → Space) → ℝ) : Prop :=
  ContDiff ℝ (⊤ : ℕ∞) ψ ∧ HasCompactSupport ψ ∧ S.Allowed ψ ∧ ∫ x, ψ x ^ 2 = 1

noncomputable def kinetic {N : ℕ} (mass : Fin N → ℝ) (ψ : (Fin N → Space) → ℝ)
    (x : Fin N → Space) : ℝ :=
  ∑ i, ∑ k, fderiv ℝ ψ x (Pi.single i (EuclideanSpace.single k 1)) ^ 2 / (2 * mass i)

noncomputable def Particles.energy {N : ℕ} (S : Particles N) (ψ : (Fin N → Space) → ℝ) : ℝ :=
  ∫ x, (kinetic S.mass ψ x + S.potential x * ψ x ^ 2)

noncomputable def Particles.groundEnergy {N : ℕ} (S : Particles N) : ℝ :=
  sInf (S.energy '' {ψ | S.IsState ψ})

/-- The Pauli principle for electrons, of which the first `up` have spin up and the rest spin down. -/
def Pauli {N : ℕ} (up : ℕ) (ψ : (Fin N → Space) → ℝ) : Prop :=
  ∀ i j : Fin N, i ≠ j → (i.val < up ↔ j.val < up) → ∀ x, ψ (x ∘ Equiv.swap i j) = -ψ x

/-- The Coulomb energy of electrons at `x`, among nuclei given as (charge, position). -/
noncomputable def coulomb {N : ℕ} (nuclei : List (ℝ × Space)) (x : Fin N → Space) : ℝ :=
  ∑ i, ((∑ j ∈ Finset.Iio i, 1 / ‖x i - x j‖) - (nuclei.map fun n => n.1 / ‖x i - n.2‖).sum)

/-- The Coulomb repulsion of the nuclei, with each pair counted once. -/
noncomputable def nuclearRepulsion : List (ℝ × Space) → ℝ
  | [] => 0
  | n :: rest => (rest.map fun m => n.1 * m.1 / ‖n.2 - m.2‖).sum + nuclearRepulsion rest

/-- `N` electrons, `up` of them with spin up, among fixed nuclei. -/
noncomputable def molecule (N up : ℕ) (nuclei : List (ℝ × Space)) : Particles N where
  mass _ := 1
  potential x := coulomb nuclei x + nuclearRepulsion nuclei
  Allowed := Pauli up

/-- The same particles, with a further condition on their wave function. -/
def Particles.restrict {N : ℕ} (S : Particles N) (P : ((Fin N → Space) → ℝ) → Prop) : Particles N :=
  { S with Allowed := fun ψ => S.Allowed ψ ∧ P ψ }

/-- The same particles, with `V` added to their potential energy. -/
def Particles.perturb {N : ℕ} (S : Particles N) (V : (Fin N → Space) → ℝ) : Particles N :=
  { S with potential := fun x => S.potential x + V x }

/-- The energy levels, by the min-max principle. They are counted from 0, with multiplicity. -/
noncomputable def Particles.level {N : ℕ} (S : Particles N) (k : ℕ) : ℝ :=
  sInf {E | ∃ ψ : Fin (k + 1) → (Fin N → Space) → ℝ, ∀ c : Fin (k + 1) → ℝ, ∑ a, c a ^ 2 = 1 →
    S.IsState (∑ a, c a • ψ a) ∧ S.energy (∑ a, c a • ψ a) ≤ E}

noncomputable def mean {N : ℕ} (f ψ : (Fin N → Space) → ℝ) : ℝ :=
  ∫ x, f x * ψ x ^ 2

/-- The value of `A` in the ground state, or its least value if there are several: the lower limit of
`A ψ` as the energy of `ψ` tends to the lowest. -/
noncomputable def Particles.groundValue {N : ℕ} (S : Particles N) (A : ((Fin N → Space) → ℝ) → ℝ) : ℝ :=
  sSup {a | ∃ ε > 0, ∀ ψ, S.IsState ψ → S.energy ψ ≤ S.groundEnergy + ε → a ≤ A ψ}

/-- Moving point charges, among any fixed nuclei. Particles with the same label are identical and have
the same spin projection. They are bosons if that label is in `bosons`, and otherwise fermions. -/
noncomputable def moving (N : ℕ) (mass charge : Fin N → ℝ) (label : Fin N → ℕ) (bosons : List ℕ)
    (fixed : List (ℝ × Space)) : Particles N where
  mass := mass
  potential x := (∑ i, ((∑ j ∈ Finset.Iio i, charge i * charge j / ‖x i - x j‖) +
    (fixed.map fun n => charge i * n.1 / ‖x i - n.2‖).sum)) + nuclearRepulsion fixed
  Allowed ψ := ∀ i j, i ≠ j → label i = label j →
    ∀ x, ψ (x ∘ Equiv.swap i j) = if label i ∈ bosons then ψ x else -ψ x

noncomputable def nuclei : List (ℝ × Space) :=
  [(13, !₂[0, 0, 1.183]), (6, !₂[0, 0, -2.564])]

noncomputable def particles : Particles 19 :=
  moving 19
    (mass := ![1, 1, 1, 1, 1, 1, 1, 1, 1, 1, 1, 1, 1, 1, 1, 1, 1, 1, 1])
    (charge := ![-1, -1, -1, -1, -1, -1, -1, -1, -1, -1, -1, -1, -1, -1, -1, -1, -1, -1, -1])
    (label := ![0, 0, 0, 0, 0, 0, 0, 0, 0, 0, 0, 0, 0, 0, 0, 0, 0, 0, 0])
    (bosons := [0]) (fixed := nuclei)

noncomputable def quantity : ℝ :=
  particles.groundEnergy

def Claim (bound : ℝ) : Prop :=
  bound ≤ quantity
```

## Numerical facts

These assertions were checked in ball arithmetic. The proof assumes them, as the proposition `Facts` about exact real numbers, with their definitions in the namespace `Numerics`. A body of `...` stands for an array in the certificate.

```python
def al(i: Nat) -> Real: ...
def ze(i: Nat) -> Real: ...
def co(i: Nat) -> Real: ...
def tt(k: Nat) -> Real: ...
def cc(k: Nat) -> Real: ...
def bb(k: Nat, j: Nat) -> Real: ...
def ss(A: Nat, k: Nat, j: Nat) -> Real: ...
def ww(A: Nat, j: Nat) -> Real: ...
def kn(A: Nat, j: Nat) -> Real: ...
def ee(A: Nat) -> Real: ...
def vol(p: Real) -> Real:
    return (pi/p)*sqrt(pi/p)
def ov(a: Real, b: Real, s: Real) -> Real:
    return exp(-(a*b/(a+b))*s)*vol(a+b)
def cou(p: Real, s: Real) -> Real:
    return 2*pi/p*boys(0,p*s)
def pp(i: Nat, j: Nat) -> Real:
    return al(i)+al(j)
def pz(i: Nat, j: Nat) -> Real:
    return (al(i)*ze(i)+al(j)*ze(j))/(al(i)+al(j))
def pc(i: Nat, j: Nat) -> Real:
    return co(i)*co(j)*exp(-(al(i)*al(j)/(al(i)+al(j)))*(ze(i)-ze(j))**2)
def att(z: Real) -> Real:
    return sum(pc(i,j)*cou(pp(i,j),(pz(i,j)-z)**2) for i in range(40) for j in range(40))
def zz(A: Nat) -> Real:
    return 1.183 if A==0 else -2.564
def ch(A: Nat) -> Real:
    return real(13) if A==0 else real(6)
def rad(A: Nat) -> Real:
    return 1.6 if A==0 else 2.147
def grid(n: Nat) -> Real:
    return 0.02*(exp(real(n)/40000)-1)
def hub(x: Real) -> Real:
    return min(x,1)*x-min(x,1)**2/2
def phi(A: Nat, k: Nat, s: Real) -> Real:
    return sum(ss(A,k,j)*ov(2*tt(k),bb(k,j),s) for j in range(10))/vol(4*tt(k))
def pot(A: Nat, s: Real) -> Real:
    return sum(cc(k)*hub(phi(A,k,s)) for k in range(22))
def uu(A: Nat, r: Real) -> Real:
    return pot(A,r**2)-ee(A)+(ee(2) if r<rad(A) else 0)
def alo(A: Nat, l: Real, r: Real) -> Real:
    return sum(min(ww(A,j)*max(kn(A,j)-r,0)**2,ww(A,j)*max(kn(A,j)-l,0)**2) for j in range(30))
def ahi(A: Nat, l: Real, r: Real) -> Real:
    return sum(max(ww(A,j)*max(kn(A,j)-r,0)**2,ww(A,j)*max(kn(A,j)-l,0)**2) for j in range(30))
def dlo(A: Nat, l: Real, r: Real) -> Real:
    return sum(min(-2*ww(A,j)*max(kn(A,j)-r,0),-2*ww(A,j)*max(kn(A,j)-l,0)) for j in range(30))
def mm(x: Real, l: Real, r: Real) -> Real:
    return min(x*l,x*r)
def cell(A: Nat, l: Real, r: Real, a: Real, u: Real) -> Real:
    return min(1.5*a+mm(u,l,r),a+mm((dlo(A,l,r)-max(-a,ahi(A,l,r))**2)/2+u,l,r))
def ker(s: Real) -> Real:
    return sum(cc(k)*exp(-tt(k)*s) for k in range(22))
def dd(k: Nat) -> Real:
    return sum(ss(A,k,i)*ss(m,k,j)*ov(bb(k,i),bb(k,j),(zz(A)-zz(m))**2) for A in range(2) for i in range(10) for m in range(2) for j in range(10))/vol(4*tt(k))

nor=sum(pc(i,j)*vol(pp(i,j)) for i in range(40) for j in range(40))
kin=sum(4*al(i)*al(j)*pc(i,j)*(3/(2*pp(i,j))+(pz(i,j)-ze(i))*(pz(i,j)-ze(j)))*vol(pp(i,j)) for i in range(40) for j in range(40))
rep=sum(pc(i,j)*pc(k,m)*(vol(pp(i,j)+pp(k,m))*cou(pp(i,j)*pp(k,m)/(pp(i,j)+pp(k,m)),(pz(i,j)-pz(k,m))**2)) for i in range(40) for j in range(40) for k in range(40) for m in range(40))
upp=19*(kin/2-13*att(1.183)-6*att(-2.564))/nor+171*rep/nor**2+78/3.747
low=19*(ee(0)+ee(1)-ee(2))-sum(cc(k)*dd(k)/2 for k in range(22))+78/3.747
assert all(0<al(i) and 0<co(i) for i in range(40)) and 0<nor
assert all(0<tt(k) and 0<=cc(k) and all(0<bb(k,j) and all(0<=ss(A,k,j) for A in range(2)) for j in range(10)) for k in range(22))
assert all(kn(A,j)<=rad(A) for A in range(2) for j in range(30))
assert 0<=ee(2) and 3<grid(800000)
assert all(ch(A)<=cell(A,grid(n),grid(n+1),alo(A,grid(n),grid(n+1)),uu(A,grid(n+1))) for n in range(800000) for A in range(2))
assert all(ee(A)<=0 and ch(A)<= -ee(A)*grid(800000) for A in range(2))
assert all(grid(n+1)*ker(grid(n)**2)<=1 for n in range(800000))
assert sum(cc(k)/tt(k) for k in range(22))<=grid(800000)
assert -751.038<=show(low)
assert show(upp)<-622.074
```

The certificate's arrays, by value or by size: al: 40; ze: 40; co: 40; tt: 22; cc: 22; bb: 22 × 10; ss: 2 × 22 × 10; ww: 2 × 30; kn: 2 × 30; ee = [-0.25654466478567567, -0.16263806367046424, 7.965911773998799].

The calls to `show` printed:

```text
[-751.0356486317215249687835 +/- 1.57e-23]
[-622.0761123231688929916803 +/- 3.24e-23]
```

## Proof

Comments that start with `-->` or `/->` are Lean's own output: what is new in the first goal and its hypotheses before the next tactic, apart from very long entries. In them, … is a subterm that hasn't changed since that goal or hypothesis was last shown.

```lean
set_option maxHeartbeats 1000000
noncomputable section
open Real Numerics Filter Topology
section
variable {X:Type*} [MeasureSpace X] {f g:X → ℝ} {a b:ℝ}
structure HI (f:X → ℝ) (a:ℝ):Prop where
 i : Integrable f
 e : ∫ x,f x=a
lemma HI.add (h:HI f a) (k:HI g b):HI (fun x=>f x+g x) (a+b):=⟨h.i.add k.i,by rw [integral_add h.i k.i,h.e,k.e]⟩
lemma HI.sub (h:HI f a) (k:HI g b):HI (fun x=>f x-g x) (a-b):=⟨h.i.sub k.i,by rw [integral_sub h.i k.i,h.e,k.e]⟩
lemma HI.mul (h:HI f a) (c:ℝ):HI (fun x=>c*f x) (c*a):=⟨h.i.const_mul c,by rw [integral_const_mul,h.e]⟩
lemma HI.c (h:HI f a) (k:∀x,f x=g x) (e:a=b):HI g b:=by rwa [←funext k,←e]
lemma HI.sum {I:Type*} (s:Finset I) {f:I → X → ℝ} {a:I → ℝ} (h:∀i∈s,HI (f i) (a i)):HI (fun x=>∑i∈s,f i x) (∑i∈s,a i):=
 ⟨integrable_finset_sum _ fun i k=>(h i k).i,by rw [integral_finset_sum _ fun i k=>(h i k).i];exact Finset.sum_congr rfl fun i k=>(h i k).e⟩
lemma HI.r (n:ℕ) {f:ℕ → X → ℝ} {a:ℕ → ℝ} (h:∀i < n,HI (f i) (a i)):HI (fun x=>∑i∈.range n,f i x) (∑i∈.range n,a i):=.sum _ fun i k=>h i (Finset.mem_range.1 k)
lemma HI.u {n:ℕ} {f:Fin n → X → ℝ} {a:Fin n → ℝ} (h:∀i,HI (f i) (a i)):HI (fun x=>∑i,f i x) (∑i,a i):=.sum _ fun i _=>h i
lemma HI.p (h:∫x,f x=a) (k:0 < a):HI f a:=⟨.of_integral_ne_zero (h▸k.ne'),h⟩
lemma fub {Y:Type*} [MeasureSpace Y] [SFinite (volume:Measure X)] [SFinite (volume:Measure Y)] {F:X×Y → ℝ} (m:Measurable F) (p:∀x,0 ≤ F x) (h:∀x,HI (fun y=>F (x,y)) (f x)) (k:HI f a):HI F a := …  -- left out, as it's much like another proof
end
lemma rle {n:ℕ} {f g:ℕ → ℝ} (h:∀i < n,f i ≤ g i):∑i∈.range n,f i ≤ ∑i∈.range n,g i:=Finset.sum_le_sum fun i k=>h i (Finset.mem_range.1 k)
lemma rnn {n:ℕ} {g:ℕ → ℝ} (h:∀i < n,0 ≤ g i):0 ≤ ∑i∈.range n,g i:=by simpa using rle h
def G (a:ℝ) (A x:Space):=exp (-a*‖x-A‖^2)
lemma Gp (a A x):0 < G a A x:=exp_pos _
lemma ns (x:Space):‖x‖^2=∑k,x k^2:=by simp [EuclideanSpace.norm_sq_eq]
lemma vp {a:ℝ} (h:0 < a):0 < vol a:=by unfold vol;positivity
lemma gi {a:ℝ} (h:0 < a) (A):HI (G a A) (vol a):=by
 refine .p ?_ (vp h)
 --> ⊢ ∫ (x : Space), G a A x = vol a
 unfold G
 --> ⊢ ∫ (x : Space), rexp (-a * ‖x - A‖ ^ 2) = vol a
 rw [integral_sub_right_eq_self (fun x:Space=>exp (-a*‖x‖^2)),GaussianFourier.integral_rexp_neg_mul_sq_norm h,vol,sqrt_eq_rpow,←rpow_one_add' (by positivity) (by norm_num)]
 --> ⊢ (π / a) ^ (↑(Module.finrank ℝ Space) / 2) = (π / a) ^ (1 + 1 / 2)
 norm_num
lemma gm {a b:ℝ} (h:0 < a) (k:0 < b) (A B x):G a A x*G b B x=exp (-(a*b/(a+b))*‖A-B‖^2)*G (a+b) ((a+b)⁻¹•(a•A+b•B)) x:=by
 simp only [G,←exp_add,ns,Fin.sum_univ_three];congr 1;simp;field_simp;ring
lemma go {a b:ℝ} (h:0 < a) (k:0 < b) (A B):HI (fun x=>G a A x*G b B x) (ov a b (‖A-B‖^2)):=
 ((gi (add_pos h k) _).mul _).c (fun x=>(gm h k A B x).symm) rfl
lemma bo (a s):cou a s=2*π/a*∫t in (0:ℝ)..1,exp (-(a*s)*t^2):=by simp [cou,boys]
lemma ti {p:ℝ} (h:0 < p) (s:ℝ):∫t in Set.Ioi (0:ℝ),ov p (t^2) s=√π/2*cou p s:=by
 let B:=fun u:ℝ=>∫t in (0:ℝ)..u,exp (-(p*s)*t^2)
 have d (u):HasDerivAt B (exp (-(p*s)*u^2)) u:=(Continuous.integral_hasStrictDerivAt (f:=fun t=>exp (-(p*s)*t^2)) (by fun_prop) 0 u).hasDerivAt
 have l:Tendsto (fun t:ℝ=>t/√(p+t^2)) atTop (𝓝 1):=by
  have z:=(((tendsto_const_nhds (x:=p)).div_atTop (tendsto_atTop_add_const_left _ p (tendsto_pow_atTop two_ne_zero))).const_sub 1).sqrt
  --> z : Tendsto (fun x => √(1 - p / (p + x ^ 2))) atTop (𝓝 √(1 - 0))
  rw [sub_zero,sqrt_one] at z
  --> z : Tendsto (fun x => √(1 - p / (p + x ^ 2))) atTop (𝓝 1)
  apply z.congr'
  --> ⊢ (fun x => √(1 - p / (p + x ^ 2))) =ᶠ[atTop] fun t => t / √(p + t ^ 2)
  filter_upwards [eventually_gt_atTop 0] with t k
  --> t : ℝ;  k : 0 < t  ⊢ √(1 - p / (p + t ^ 2)) = t / √(p + t ^ 2)
  rw [show 1-p/(p+t^2)=t^2/(p+t^2) by field_simp;ring,sqrt_div (sq_nonneg _),sqrt_sq k.le]
 rw [integral_Ioi_of_hasDerivAt_of_nonneg' (g:=fun t=>π*√π/p*B (t/√(p+t^2))) ?_ (fun t _=>by unfold ov vol;positivity) (((d 1).continuousAt.tendsto.comp l).const_mul _)]
 --> ⊢ π * √π / p * B 1 - π * √π / p * B (0 / √(p + 0 ^ 2)) = √π / 2 * cou p s
 · simp [bo,B];/-> ⊢ π * √π / p * ∫ (t : ℝ) in 0..1, rexp (-(p * s * t ^ 2)) = √π / 2 * (2 * π / p * ∫ (t : ℝ) in 0..1, rexp (-(p * s * t ^ 2))) -/ ring
 --> ⊢ ∀ x ∈ Set.Ici 0, HasDerivAt (fun t => π * √π / p * B (t / √(p + t ^ 2))) (ov p (x ^ 2) s) x
 intro t _
 --> t : ℝ;  a✝ : t ∈ Set.Ici 0
 --> ⊢ HasDerivAt (fun t => π * √π / p * B (t / √(p + t ^ 2))) (ov p (t ^ 2) s) t
 have q:0 < p+t^2:=by positivity
 have r:=sqrt_pos.2 q
 --> r : 0 < √(p + t ^ 2)
 refine (((d _).comp t ((hasDerivAt_id' t).fun_div (((hasDerivAt_pow 2 t).const_add p).sqrt q.ne') r.ne')).const_mul (π*√π/p)).congr_deriv ?_
 --> ⊢ π * √π / p * (rexp (-(p * s) * (t / √(p + t ^ 2)) ^ 2) * ((1 * √(p + t ^ 2) - t * (↑2 * t ^ (2 - 1) / (2 * √(p + t ^ 2)))) / √(p + t ^ 2) ^ 2)) = ov p (t ^ 2) s
 rw [ov,vol,sqrt_div pi_pos.le,div_pow,sq_sqrt q.le]
 --> ⊢ π * √π / p * (rexp (-(p * s) * (t ^ 2 / (p + t ^ 2))) * (… / (p + t ^ 2))) = rexp (-(p * t ^ 2 / (p + t ^ 2)) * s) * (π / (p + t ^ 2) * (√π / √(p + t ^ 2)))
 norm_num
 --> ⊢ π * √π / p * (rexp (-(p * s * (t ^ 2 / (p + t ^ 2)))) * ((√(p + t ^ 2) - t * (2 * t / (2 * √(p + t ^ 2)))) / (p + t ^ 2))) = rexp (-(p * t ^ 2 / (p + t ^ 2) * s)) * …
 field_simp
 --> ⊢ √(p + t ^ 2) ^ 2 - t ^ 2 = p
 rw [sq_sqrt q.le];/-> ⊢ p + t ^ 2 - t ^ 2 = p -/ ring
lemma gc {p:ℝ} (h:0 < p) (A B):HI (fun x=>G p A x/‖x-B‖) (cou p (‖A-B‖^2)):=by
 have o (t:ℝ):HI (fun x=>G p A x*G (t^2) B x) (ov p (t^2) (‖A-B‖^2)):=by
  by_cases k:t=0
  --> k : t = 0
  · exact (gi h A).c (by simp [k,G]) (by simp [k,ov])
  --> k : ¬t = 0
  exact go h (by positivity) A B
 have k (s):HI (fun t:ℝ=>ov p (t^2) s) (√π*cou p s):=by
  apply HI.p
  --> ⊢ ∫ (x : ℝ), ov p (x ^ 2) s = √π * cou p s
  · have z:=integral_comp_abs (f:=fun t=>ov p (t^2) s)
    --> z : ∫ (x : ℝ), ov p (|x| ^ 2) s = 2 * ∫ (x : ℝ) in Set.Ioi 0, ov p (x ^ 2) s
    simp only [sq_abs,ti h] at z;/-> z : ∫ (x : ℝ), ov p (x ^ 2) s = 2 * (√π / 2 * cou p s) -/ linarith
  --> ⊢ 0 < √π * cou p s
  have:0 < ∫t in (0:ℝ)..1,exp (-(p*s)*t^2):=intervalIntegral.intervalIntegral_pos_of_pos (Continuous.intervalIntegrable (by fun_prop) _ _) (fun _=>exp_pos _) one_pos
  rw [bo];/-> ⊢ 0 < √π * (2 * π / p * ∫ (t : ℝ) in 0..1, rexp (-(p * s) * t ^ 2)) -/ positivity
 have f:=fub (F:=fun z:ℝ×Space=>G p A z.2*G (z.1^2) B z.2) (by unfold G;fun_prop) (fun _=>by unfold G;positivity) o (k _)
 --> f : HI (fun z => G p A z.2 * G (z.1 ^ 2) B z.2) (√π * cou p (‖A - B‖ ^ 2))
 refine ((HI.mk f.i.integral_prod_right ((integral_prod_symm _ f.i).symm.trans f.e)).mul (1/√π)).c (fun x=>?_) (by field_simp)
 --> x : Space
 --> ⊢ 1 / √π * ∫ (x_1 : ℝ), G p A (x_1, x).2 * G ((x_1, x).1 ^ 2) B (x_1, x).2 = G p A x / ‖x - B‖
 have e (t:ℝ):G (t^2) B x=exp (-(‖x-B‖^2)*t^2):=by unfold G;congr 1;/-> ⊢ -t ^ 2 * ‖x - B‖ ^ 2 = -‖x - B‖ ^ 2 * t ^ 2 -/ ring
 simp only [e,integral_const_mul,integral_gaussian,sqrt_div pi_pos.le,sqrt_sq (norm_nonneg _)]
 --> ⊢ 1 / √π * (G p A x * (√π / ‖x - B‖)) = G p A x / ‖x - B‖
 field_simp
lemma gg {a b:ℝ} (h:0 < a) (k:0 < b) (A B):HI (fun x:Space×Space=>G a A x.1*G b B x.2/‖x.1-x.2‖) (vol (a+b)*cou (a*b/(a+b)) (‖A-B‖^2)):=by
 have f:=fub (F:=fun z:Space×Space=>G a (A-z.1) z.2*G b B z.2/‖z.1‖) (by unfold G;fun_prop) (fun _=>by unfold G;positivity) (fun x=>((go h k (A-x) B).mul (1/‖x‖)).c (fun _=>by ring) (by rw [ov,G,sub_zero,norm_sub_rev x,sub_right_comm];ring)) ((gc (p:=a*b/(a+b)) (by positivity) (A-B) 0).mul (vol (a+b)))
 --> f : HI (fun z => G a (A - z.1) z.2 * G b B z.2 / ‖z.1‖) (vol (a + b) * cou (a * b / (a + b)) (‖A - B - 0‖ ^ 2))
 have m:=measurePreserving_sub_prod (volume:Measure Space) volume
 --> m : MeasurePreserving (fun z => (z.1 - z.2, z.2)) (volume.prod volume) (volume.prod volume)
 have e:=integral_map m.aemeasurable (f.i.1.mono_measure m.map_eq.le)
 --> e : ∫ (y : Space × Space), G a (A - y.1) y.2 * G b B y.2 / ‖y.1‖ ∂Measure.map (fun z => (z.1 - z.2, z.2)) (volume.prod volume) = ∫ (x : Space × Space), G a (A - (x.1 - x.2, x.2).1) (x.1 - x.2, x.2).2 * G b B (x.1 - x.2, x.2).2 / ‖(x.1 - x.2, x.2).1‖ ∂volume.prod volume
 rw [m.map_eq] at e
 --> e : ∫ (y : Space × Space), … ∂volume.prod volume = …
 exact (HI.mk (m.integrable_comp_of_integrable f.i) (e.symm.trans f.e)).c (fun x=>by simp only [Function.comp,G,show x.2-(A-(x.1-x.2))=x.1-A by abel]) (by simp)
def Z (z:ℝ):Space:=!₂[0,0,z]
lemma zd (a b):‖Z a-Z b‖^2=(a-b)^2:=by simp [ns,Z,Fin.sum_univ_three]
abbrev ek (k:Fin 3):Space:=EuclideanSpace.single k 1
lemma ld {E:Type*} [NormedAddCommGroup E] [NormedSpace ℝ E] {f:E → ℝ} (h:Differentiable ℝ f) (x v:E):HasDerivAt (fun t:ℝ=>f (x+t•v)) (fderiv ℝ f x v) 0:=(h x).hasFDerivAt.hasLineDerivAt v
lemma dn (x A:Space) (k):HasDerivAt (fun t:ℝ=>‖x+t•ek k-A‖^2) (2*(x k-A k)) 0:=by
 refine ((((hasDerivAt_id' (0:ℝ)).smul_const (ek k)).const_add x).sub_const A).norm_sq.congr_deriv ?_
 simp [EuclideanSpace.inner_single_right]
lemma dc (x:Space) (k) (a:ℝ):HasDerivAt (fun t:ℝ=>(x+t•ek k) k-a) 1 0:=by
 simpa using ((hasDerivAt_id' (0:ℝ)).const_add (x k)).sub_const a
@[fun_prop] lemma gs (a A) {n}:ContDiff ℝ n (G a A):=(contDiff_const.mul ((contDiff_id.sub contDiff_const).norm_sq ℝ)).exp
@[fun_prop] lemma gd (a A):Differentiable ℝ (G a A):=(gs a A).differentiable one_ne_zero
lemma dg (a A x k):HasDerivAt (fun t:ℝ=>G a A (x+t•ek k)) (-2*a*((x k-A k)*G a A x)) 0:=
 ((dn x A k).const_mul (-a)).exp.congr_deriv (by simp [G];/-> ⊢ rexp (-(a * ‖x - A‖ ^ 2)) * (a * (2 * (x.ofLp k - A.ofLp k))) = 2 * a * ((x.ofLp k - A.ofLp k) * rexp (-(a * ‖x - A‖ ^ 2))) -/ ring)
lemma ibp {E:Type*} [NormedAddCommGroup E] [NormedSpace ℝ E] [FiniteDimensional ℝ E] [MeasureSpace E] [BorelSpace E] [(volume:Measure E).IsAddHaarMeasure] {f g:E → ℝ} (v:E) (d:Differentiable ℝ f) (e:∀x,HasDerivAt (fun t:ℝ=>f (x+t•v)) (g x) 0) (i:Integrable f) (j:Integrable g):HI g 0:=by
 have z x:=(ld d x v).unique (e x)
 --> z : ∀ (x : E), (fderiv ℝ f x) v = g x
 refine ⟨j,?_⟩
 --> ⊢ ∫ (x : E), g x = 0
 simpa [z] using integral_mul_fderiv_eq_neg_fderiv_mul_of_integrable (μ:=volume) (f:=fun _=>(1:ℝ)) (g:=f) (v:=v) (by simp) (by simpa [z] using j) (by simpa using i) (by simp) (fun x _=>d x)
lemma mom {p:ℝ} (h:0 < p) (A:Space) (k) (a b:ℝ):HI (fun x:Space=>(x k-a)*(x k-b)*G p A x) ((1/(2*p)+(A k-a)*(A k-b))*vol p):=by
 have g:=gi h A
 --> g : HI (G p A) (vol p)
 have i:Integrable fun x:Space=>(x k-A k)^2*G p A x:=by
  refine ((gi (half_pos h) A).mul (2/p)).i.mono' (by unfold G;fun_prop) (.of_forall fun x=>?_)
  --> x : Space  ⊢ ‖(x.ofLp k - A.ofLp k) ^ 2 * G p A x‖ ≤ 2 / p * G (p / 2) A x
  have u:(x k-A k)^2 ≤ ‖x-A‖^2:=by rw [ns];/-> ⊢ (x.ofLp k - A.ofLp k) ^ 2 ≤ ∑ k, (x - A).ofLp k ^ 2 -/ exact Finset.single_le_sum (f:=fun k=>(x-A) k^2) (fun _ _=>sq_nonneg _) (Finset.mem_univ k)
  have v:(x k-A k)^2 ≤ 2/p*exp (p/2*‖x-A‖^2):=by
   rw [div_mul_eq_mul_div,le_div_iff₀ h];/-> ⊢ (x.ofLp k - A.ofLp k) ^ 2 * p ≤ 2 * rexp (p / 2 * ‖x - A‖ ^ 2) -/ nlinarith [add_one_le_exp (p/2*‖x-A‖^2)]
  rw [norm_of_nonneg (by unfold G;/-> ⊢ 0 ≤ (x.ofLp k - A.ofLp k) ^ 2 * rexp (-p * ‖x - A‖ ^ 2) -/ positivity)]
  --> ⊢ (x.ofLp k - A.ofLp k) ^ 2 * G p A x ≤ 2 / p * G (p / 2) A x
  refine (mul_le_mul_of_nonneg_right v (Gp ..).le).trans_eq ?_
  --> ⊢ 2 / p * rexp (p / 2 * ‖x - A‖ ^ 2) * G p A x = 2 / p * G (p / 2) A x
  rw [G,G,mul_assoc,←exp_add];congr 2;/-> ⊢ p / 2 * ‖x - A‖ ^ 2 + -p * ‖x - A‖ ^ 2 = -(p / 2) * ‖x - A‖ ^ 2 -/ ring
 have j:Integrable fun x:Space=>(x k-A k)*G p A x:=by
  refine (i.add g.i).mono' (by unfold G;fun_prop) (.of_forall fun x=>?_)
  --> x : Space
  --> ⊢ ‖(x.ofLp k - A.ofLp k) * G p A x‖ ≤ ((fun x => (x.ofLp k - A.ofLp k) ^ 2 * G p A x) + G p A) x
  simp only [norm_eq_abs,Pi.add_apply,abs_le]
  --> ⊢ -((x.ofLp k - A.ofLp k) ^ 2 * G p A x + G p A x) ≤ (x.ofLp k - A.ofLp k) * G p A x ∧ (x.ofLp k - A.ofLp k) * G p A x ≤ (x.ofLp k - A.ofLp k) ^ 2 * G p A x + G p A x
  have q:=Gp p A x
  --> q : 0 < G p A x
  constructor <;> nlinarith [mul_nonneg q.le (sq_nonneg (x k-A k+1/2)),mul_nonneg q.le (sq_nonneg (x k-A k-1/2))]
 have u:=ibp (ek k) (gd p A) (dg p A · k) g.i (j.const_mul _)
 --> u : HI (fun x => -2 * p * ((x.ofLp k - A.ofLp k) * G p A x)) 0
 have v:=ibp (f:=fun x:Space=>(x k-A k)*G p A x) (g:=fun x=>G p A x-2*p*((x k-A k)^2*G p A x)) (ek k) (by fun_prop) (fun x=>((dc x k _).mul (dg p A x k)).congr_deriv (by simp;ring)) j (g.i.sub (i.const_mul _))
 --> v : HI (fun x => G p A x - 2 * p * ((x.ofLp k - A.ofLp k) ^ 2 * G p A x)) 0
 exact (((g.mul (1/(2*p)+(A k-a)*(A k-b))).sub (v.mul (1/(2*p)))).sub (u.mul ((2*A k-a-b)/(2*p)))).c (fun x=>by field_simp;ring) (by ring)
def UP:=(∀i < 40,0 < al i∧0 < co i)∧0 < nor
def bas (i x):=co i*G (al i) (Z (ze i)) x
def orb (x):=∑i∈.range 40,bas i x
@[fun_prop] lemma os {n}:ContDiff ℝ n orb:=by unfold orb bas;/-> ⊢ ContDiff ℝ n fun x => ∑ i ∈ Finset.range 40, co i * G (al i) (Z (ze i)) x -/ fun_prop
abbrev Cf:=Fin 19 → Space
instance : (volume:Measure Cf).IsAddHaarMeasure:=Measure.pi.isAddHaarMeasure _
abbrev ev (i:Fin 19) (k:Fin 3):Cf:=Pi.single i (ek k)
def den (x):=orb x^2/nor
def Ps (x:Cf):=∏i,orb (x i)/√nor
@[fun_prop] lemma ps {n}:ContDiff ℝ n Ps:=contDiff_prod fun i _=>by fun_prop
lemma de {f:Space → ℝ} (h:Differentiable ℝ f) (x:Cf) (i j k):HasDerivAt (fun t:ℝ=>f ((x+t•ev i k) j)) (if j=i then fderiv ℝ f (x i) (ek k) else 0) 0:=by
 by_cases e:j=i
 --> e : j = i
 · simpa [e] using ld h (x i) (ek k)
 --> e : ¬j = i
 · simpa [e] using hasDerivAt_const (0:ℝ) (f (x j))
lemma wd {X:Type*} [MeasureSpace X] {d:X → ℝ} (m:Measurable d) (p:∀x,0 ≤ d x) (f:X → ℝ) (a):HI (fun x=>d x*f x) a↔Integrable f (volume.withDensity fun x=>.ofReal (d x))∧∫x,f x ∂(volume.withDensity fun x=>.ofReal (d x))=a:=by
 rw [integrable_withDensity_iff_integrable_smul' m.ennreal_ofReal (by simp),integral_withDensity_eq_integral_toReal_smul m.ennreal_ofReal (by simp)]
 --> ⊢ HI (fun x => d x * f x) a ↔ Integrable (fun x => (ENNReal.ofReal (d x)).toReal • f x) volume ∧ ∫ (x : X), (ENNReal.ofReal (d x)).toReal • f x = a
 simp only [ENNReal.toReal_ofReal (p _),smul_eq_mul]
 --> ⊢ HI (fun x => d x * f x) a ↔ Integrable (fun x => d x * f x) volume ∧ ∫ (x : X), d x * f x = a
 exact ⟨fun h=>⟨h.1,h.2⟩,fun h=>⟨h.1,h.2⟩⟩
def mu:Measure Space:=volume.withDensity fun x=>.ofReal (den x)
@[fun_prop] lemma dm:Measurable den:=(((os (n:=0)).continuous.pow 2).div_const _).measurable
def KE (f:Cf → ℝ) (x):=∑i,∑k,fderiv ℝ f x (ev i k)^2/2
def Rp (x:Cf):=∑i,∑j∈Finset.Iio i,1/‖x i-x j‖
def At (e:ℝ) (x:Cf):=∑i,(13/√(‖x i-Z 1.183‖^2+e)+6/√(‖x i-Z (-2.564)‖^2+e))
section
variable (U:UP)
include U
lemma pq {i j} (a:i < 40) (b:j < 40):0 < pp i j:=add_pos (U.1 i a).1 (U.1 j b).1
lemma bm {i j} (a:i < 40) (b:j < 40) (x):bas i x*bas j x=pc i j*G (pp i j) (Z (pz i j)) x:=by
 have e:(al i+al j)⁻¹•(al i•Z (ze i)+al j•Z (ze j))=Z (pz i j):=by
  ext k;fin_cases k <;> simp [Z,pz];/-> ⊢ (al i + al j)⁻¹ * (al i * ze i) + (al i + al j)⁻¹ * (al j * ze j) = (al i * ze i + al j * ze j) / (al i + al j) -/ ring
 rw [bas,bas,mul_mul_mul_comm,gm (U.1 i a).1 (U.1 j b).1,e,zd,pc,pp];/-> ⊢ co i * co j * (rexp (-(al i * al j / (al i + al j)) * (ze i - ze j) ^ 2) * G (al i + al j) (Z (pz i j)) x) = co i * co j * rexp (-(al i * al j / (al i + al j)) * (ze i - ze j) ^ 2) * G (al i + al j) (Z (pz i j)) x -/ ring
lemma dx (x):den x=nor⁻¹*∑i∈.range 40,∑j∈.range 40,pc i j*G (pp i j) (Z (pz i j)) x:=by
 rw [den,div_eq_inv_mul,sq,orb,Finset.sum_mul_sum]
 --> ⊢ nor⁻¹ * ∑ i ∈ Finset.range 40, ∑ j ∈ Finset.range 40, bas i x * bas j x = …
 exact congrArg _ (Finset.sum_congr rfl fun i a=>Finset.sum_congr rfl fun j b=>bm U (by simpa using a) (by simpa using b) x)
lemma op (x):0 < orb x:=Finset.sum_pos (fun i a=>mul_pos (U.1 i (by simpa using a)).2 (Gp ..)) (by simp)
lemma dp (x):0 ≤ den x:=div_nonneg (sq_nonneg _) U.2.le
lemma d1:HI den 1:=((HI.r 40 fun i a=>HI.r 40 fun j b=>(gi (pq U a b) (Z (pz i j))).mul (pc i j)).mul nor⁻¹).c (fun x=>(dx U x).symm) (inv_mul_cancel₀ U.2.ne')
lemma d2 (z):HI (fun x=>den x*‖x-Z z‖⁻¹) (nor⁻¹*att z):=((HI.r 40 fun i a=>HI.r 40 fun j b=>(gc (pq U a b) (Z (pz i j)) (Z z)).mul (pc i j)).mul nor⁻¹).c (fun x=>by simp only [dx U,mul_assoc,Finset.sum_mul,div_eq_mul_inv]) (by simp only [zd,att])
lemma d3:HI (fun x:Space×Space=>den x.1*den x.2*‖x.1-x.2‖⁻¹) (nor⁻¹*nor⁻¹*rep):=by
 refine ((HI.r 40 fun i a=>HI.r 40 fun j b=>HI.r 40 fun k c=>HI.r 40 fun l d=>(gg (pq U a b) (pq U c d) (Z (pz i j)) (Z (pz k l))).mul (pc i j*pc k l)).mul (nor⁻¹*nor⁻¹)).c (fun x=>?_) (by simp only [zd,rep])
 --> x : Space × Space
 --> ⊢ nor⁻¹ * nor⁻¹ * ∑ i ∈ Finset.range 40, ∑ i_1 ∈ Finset.range 40, ∑ i_2 ∈ Finset.range 40, ∑ i_3 ∈ Finset.range 40, pc i i_1 * pc i_2 i_3 * (G (pp i i_1) (Z (pz i i_1)) x.1 * G (pp i_2 i_3) (Z (pz i_2 i_3)) x.2 / ‖x.1 - x.2‖) = den x.1 * den x.2 * ‖x.1 - x.2‖⁻¹
 rw [dx U x.1];simp only [mul_assoc,Finset.sum_mul]
 --> ⊢ nor⁻¹ * (nor⁻¹ * ∑ x_1 ∈ Finset.range 40, ∑ x_2 ∈ Finset.range 40, ∑ x_3 ∈ Finset.range 40, ∑ x_4 ∈ Finset.range 40, pc x_1 x_2 * (pc x_3 x_4 * (G (pp x_1 x_2) (Z (pz x_1 x_2)) x.1 * G (pp x_3 x_4) (Z (pz x_3 x_4)) x.2 / ‖x.1 - x.2‖))) = nor⁻¹ * ∑ x_1 ∈ Finset.range 40, ∑ x_2 ∈ Finset.range 40, pc x_1 x_2 * (G (pp x_1 x_2) (Z (pz x_1 x_2)) x.1 * (den x.2 * ‖x.1 - x.2‖⁻¹))
 simp only [dx U,Finset.sum_mul,Finset.mul_sum]
 iterate 4 refine Finset.sum_congr rfl fun _ _=>?_
 --> x✝⁷ : ℕ;  x✝⁶ : x✝⁷ ∈ Finset.range 40;  x✝⁵ : ℕ;  x✝⁴ : x✝⁵ ∈ Finset.range 40;  x✝³ : ℕ
 --> x✝² : x✝³ ∈ Finset.range 40;  x✝¹ : ℕ;  x✝ : x✝¹ ∈ Finset.range 40
 --> ⊢ nor⁻¹ * (nor⁻¹ * (pc x✝⁷ x✝⁵ * (pc x✝³ x✝¹ * (G (pp x✝⁷ x✝⁵) (Z (pz x✝⁷ x✝⁵)) x.1 * G (pp x✝³ x✝¹) (Z (pz x✝³ x✝¹)) x.2 / ‖x.1 - x.2‖)))) = nor⁻¹ * (pc x✝⁷ x✝⁵ * (G (pp x✝⁷ x✝⁵) (Z (pz x✝⁷ x✝⁵)) x.1 * (nor⁻¹ * (pc x✝³ x✝¹ * G (pp x✝³ x✝¹) (Z (pz x✝³ x✝¹)) x.2) * ‖x.1 - x.2‖⁻¹)))
 ring
lemma d4:HI (fun x=>den x*∑k,(fderiv ℝ orb x (ek k)/orb x)^2) (nor⁻¹*kin):=by
 have e (x k):fderiv ℝ orb x (ek k)=_:=(ld (os.differentiable one_ne_zero) x (ek k)).unique (HasDerivAt.fun_sum (u:=.range 40) fun i _=>(dg (al i) (Z (ze i)) x k).const_mul (co i))
 --> e : ∀ (x : Space) (k : Fin 3), (fderiv ℝ orb x) (ek k) = ∑ i ∈ Finset.range 40, co i * (-2 * al i * ((x.ofLp k - (Z (ze i)).ofLp k) * G (al i) (Z (ze i)) x))
 have h:HI (fun x=>∑k,fderiv ℝ orb x (ek k)^2) kin:=by
  refine (HI.u fun k=>HI.r 40 fun i a=>HI.r 40 fun j b=>(mom (pq U a b) (Z (pz i j)) k (Z (ze i) k) (Z (ze j) k)).mul (4*al i*al j*pc i j)).c (fun x=>Finset.sum_congr rfl fun k _=>?_) ?_
  --> x : Space;  k : Fin 3;  x✝ : k ∈ Finset.univ
  --> ⊢ ∑ i ∈ Finset.range 40, ∑ i_1 ∈ Finset.range 40, 4 * al i * al i_1 * pc i i_1 * ((x.ofLp k - (Z (ze i)).ofLp k) * (x.ofLp k - (Z (ze i_1)).ofLp k) * G (pp i i_1) (Z (pz i i_1)) x) = (fderiv ℝ orb x) (ek k) ^ 2
  · rw [e,sq,Finset.sum_mul_sum]
    --> ⊢ … = ∑ i ∈ Finset.range 40, ∑ j ∈ Finset.range 40, co i * (-2 * al i * ((x.ofLp k - (Z (ze i)).ofLp k) * G (al i) (Z (ze i)) x)) * (co j * (-2 * al j * ((x.ofLp k - (Z (ze j)).ofLp k) * G (al j) (Z (ze j)) x)))
    refine Finset.sum_congr rfl fun i a=>Finset.sum_congr rfl fun j b=>?_
    --> i : ℕ;  a : i ∈ Finset.range 40;  j : ℕ;  b : j ∈ Finset.range 40
    --> ⊢ 4 * al i * al j * pc i j * ((x.ofLp k - (Z (ze i)).ofLp k) * (x.ofLp k - (Z (ze j)).ofLp k) * G (pp i j) (Z (pz i j)) x) = …
    have z:=bm U (Finset.mem_range.1 a) (Finset.mem_range.1 b) x
    --> z : bas i x * bas j x = pc i j * G (pp i j) (Z (pz i j)) x
    unfold bas at z
    --> z : co i * G (al i) (Z (ze i)) x * (co j * G (al j) (Z (ze j)) x) = pc i j * G (pp i j) (Z (pz i j)) x
    linear_combination -4*al i*al j*(x k-Z (ze i) k)*(x k-Z (ze j) k)*z
  --> ⊢ ∑ i, ∑ i_1 ∈ Finset.range 40, ∑ i_2 ∈ Finset.range 40, 4 * al i_1 * al i_2 * pc i_1 i_2 * ((1 / (2 * pp i_1 i_2) + ((Z (pz i_1 i_2)).ofLp i - (Z (ze i_1)).ofLp i) * ((Z (pz i_1 i_2)).ofLp i - (Z (ze i_2)).ofLp i)) * vol (pp i_1 i_2)) = kin
  simp only [Fin.sum_univ_three,←Finset.sum_add_distrib,kin]
  iterate 2 refine Finset.sum_congr rfl fun _ _=>?_
  --> x✝³ : ℕ;  x✝² : x✝³ ∈ Finset.range 40;  x✝¹ : ℕ;  x✝ : x✝¹ ∈ Finset.range 40  ⊢ (long)
  simp [Z];/-> ⊢ 4 * al x✝³ * al x✝¹ * pc x✝³ x✝¹ * ((pp x✝³ x✝¹)⁻¹ * 2⁻¹ * vol (pp x✝³ x✝¹)) + 4 * al x✝³ * al x✝¹ * pc x✝³ x✝¹ * ((pp x✝³ x✝¹)⁻¹ * 2⁻¹ * vol (pp x✝³ x✝¹)) + 4 * al x✝³ * al x✝¹ * pc x✝³ x✝¹ * (((pp x✝³ x✝¹)⁻¹ * 2⁻¹ + (pz x✝³ x✝¹ - ze x✝³) * (pz x✝³ x✝¹ - ze x✝¹)) * vol (pp x✝³ x✝¹)) = 4 * al x✝³ * al x✝¹ * pc x✝³ x✝¹ * (3 / (2 * pp x✝³ x✝¹) + (pz x✝³ x✝¹ - ze x✝³) * (pz x✝³ x✝¹ - ze x✝¹)) * vol (pp x✝³ x✝¹) -/ ring
 refine (h.mul _).c (fun x=>?_) rfl
 --> x : Space
 --> ⊢ nor⁻¹ * ∑ k, (fderiv ℝ orb x) (ek k) ^ 2 = den x * ∑ k, ((fderiv ℝ orb x) (ek k) / orb x) ^ 2
 have:=op U x
 --> this : 0 < orb x
 simp only [div_pow,←Finset.sum_div,den];/-> ⊢ nor⁻¹ * ∑ k, (fderiv ℝ orb x) (ek k) ^ 2 = orb x ^ 2 / nor * ((∑ i, (fderiv ℝ orb x) (ek i) ^ 2) / orb x ^ 2) -/ field_simp
lemma mp:IsProbabilityMeasure mu:=⟨by rw [mu,withDensity_apply _ .univ,Measure.restrict_univ,←ofReal_integral_eq_lintegral_ofReal (d1 U).i (.of_forall (dp U)),(d1 U).e];/-> ⊢ ENNReal.ofReal 1 = 1 -/ simp⟩
lemma tr {Y:Type*} [MeasurableSpace Y] {ν:Measure Y} {T:Cf → Y} (m:MeasurePreserving T (.pi fun _=>mu) ν) {f:Y → ℝ} {a} (h:Integrable f ν∧∫y,f y ∂ν=a):HI (fun x=>Ps x^2*f (T x)) a:=by
 have:=mp U
 --> this : IsProbabilityMeasure mu
 have p (x):Ps x^2=∏i,den (x i):=by simp only [Ps,←Finset.prod_pow,div_pow,sq_sqrt U.2.le,den]
 have e:Measure.pi (fun _=>mu)=volume.withDensity fun x=>.ofReal (Ps x^2):=by
  refine Measure.pi_eq fun s k=>?_
  --> s : Fin 19 → Set Space;  k : ∀ (i : Fin 19), MeasurableSet (s i)
  --> ⊢ (volume.withDensity fun x => ENNReal.ofReal (Ps x ^ 2)) (Set.univ.pi s) = ∏ i, mu (s i)
  simp only [p]
  --> ⊢ (volume.withDensity fun x => ENNReal.ofReal (∏ i, den (x i))) (Set.univ.pi s) = ∏ i, mu (s i)
  rw [withDensity_apply _ (.univ_pi k),volume_pi,Measure.restrict_pi_pi,←ofReal_integral_eq_lintegral_ofReal (Integrable.fintype_prod fun _=>(d1 U).i.restrict) (.of_forall fun x=>Finset.prod_nonneg fun _ _=>dp U _),integral_fintype_prod_eq_prod (fun _=>den),ENNReal.ofReal_prod_of_nonneg fun _ _=>integral_nonneg (dp U)]
  --> ⊢ ∏ i, ENNReal.ofReal (∫ (x : Space) in s i, den x ∂volume) = ∏ i, mu (s i)
  refine Finset.prod_congr rfl fun i _=>?_
  --> i : Fin 19;  x✝ : i ∈ Finset.univ  ⊢ ENNReal.ofReal (∫ (x : Space) in s i, den x ∂volume) = mu (s i)
  rw [mu,withDensity_apply _ (k i),ofReal_integral_eq_lintegral_ofReal (d1 U).i.restrict (.of_forall (dp U))]
 --> e : (Measure.pi fun x => mu) = volume.withDensity fun x => ENNReal.ofReal (Ps x ^ 2)
 rw [wd ((ps (n:=0)).continuous.measurable.pow_const 2) (fun _=>sq_nonneg _),←e]
 --> ⊢ Integrable (fun x => f (T x)) (Measure.pi fun x => mu) ∧ (∫ (x : Cf), f (T x) ∂Measure.pi fun x => mu) = a
 refine ⟨m.integrable_comp_of_integrable h.1,?_⟩
 --> ⊢ (∫ (x : Cf), f (T x) ∂Measure.pi fun x => mu) = a
 rw [←integral_map m.aemeasurable (m.map_eq.symm▸h.1.1),m.map_eq,h.2]
lemma t1 {f:Space → ℝ} {a} (h:HI (fun x=>den x*f x) a) (i):HI (fun x=>Ps x^2*f (x i)) a:=by
 have:=mp U
 --> this : IsProbabilityMeasure mu
 exact tr U (measurePreserving_eval _ i) ((wd dm (dp U) _ _).1 h)
lemma pN:HI (fun x=>Ps x^2) 1:=by simpa using t1 U (f:=fun _=>1) (a:=1) (by simpa using d1 U) 0
lemma pR:HI (fun x=>Rp x*Ps x^2) (171*rep/nor^2):=by
 have:=mp U
 --> this : IsProbabilityMeasure mu
 have h (i j:Fin 19) (n:i≠j):HI (fun x=>Ps x^2*‖x i-x j‖⁻¹) (nor⁻¹*nor⁻¹*rep):=by
  refine tr U (T:=fun x=>(x i,x j)) ⟨by fun_prop,?_⟩ ((wd (by fun_prop) (fun x=>mul_nonneg (dp U _) (dp U _)) _ _).1 (d3 U))
  --> ⊢ Measure.map (fun x => (x i, x j)) (Measure.pi fun x => mu) = volume.withDensity fun x => ENNReal.ofReal (den x.1 * den x.2)
  have z:=(ProbabilityTheory.iIndepFun_pi (μ:=fun _:Fin 19=>mu) (X:=fun _ x=>x) (fun _=>aemeasurable_id)).indepFun n
  --> z : ProbabilityTheory.IndepFun (fun ω => ω i) (fun ω => ω j) (Measure.pi fun x => mu)
  have m:=measurePreserving_eval (fun _:Fin 19=>mu)
  --> m : ∀ (i : Fin 19), MeasurePreserving (Function.eval i) (Measure.pi fun x => mu) mu
  rw [(ProbabilityTheory.indepFun_iff_map_prod_eq_prod_map_map (m i).aemeasurable (m j).aemeasurable).1 z,(m i).map_eq,(m j).map_eq,mu,prod_withDensity dm.ennreal_ofReal dm.ennreal_ofReal]
  --> ⊢ ((volume.prod volume).withDensity fun z => ENNReal.ofReal (den z.1) * ENNReal.ofReal (den z.2)) = …
  simp only [ENNReal.ofReal_mul (dp U _)];/-> ⊢ … = volume.withDensity fun z => ENNReal.ofReal (den z.1) * ENNReal.ofReal (den z.2) -/ rfl
 refine (HI.u fun i=>HI.sum (Finset.Iio i) fun j k=>h i j (Finset.mem_Iio.1 k).ne').c (fun x=>by simp only [Rp,←Finset.mul_sum,one_div];ring) ?_
 --> ⊢ ∑ i, ∑ i < i, nor⁻¹ * nor⁻¹ * rep = 171 * rep / nor ^ 2
 simp only [Finset.sum_const,Fin.card_Iio];simp [Fin.sum_univ_succ];ring
lemma pA:HI (fun x=>At 0 x*Ps x^2) (19*(13*att 1.183+6*att (-2.564))/nor):=by
 refine (HI.u fun i=>((t1 U (d2 U 1.183) i).mul 13).add ((t1 U (d2 U (-2.564)) i).mul 6)).c (fun x=>?_) (by simp;/-> ⊢ 19 * (13 * (nor⁻¹ * att 1.183)) + 19 * (6 * (nor⁻¹ * att (-2.564))) = … / nor -/ ring)
 --> x : Cf
 --> ⊢ ∑ i, (13 * (Ps x ^ 2 * ‖x i - Z 1.183‖⁻¹) + 6 * (Ps x ^ 2 * ‖x i - Z (-2.564)‖⁻¹)) = At 0 x * Ps x ^ 2
 simp only [At,add_zero,sqrt_sq (norm_nonneg _),Finset.sum_mul]
 --> ⊢ … = ∑ i, (13 / ‖x i - Z 1.183‖ + 6 / ‖x i - Z (-2.564)‖) * Ps x ^ 2
 exact Finset.sum_congr rfl fun _ _=>by ring
lemma pK:HI (KE Ps) (19*kin/2/nor):=by
 have e (x i k):fderiv ℝ Ps x (ev i k)=Ps x*(fderiv ℝ orb (x i) (ek k)/orb (x i)):=by
  rw [(ld (ps.differentiable one_ne_zero) x (ev i k)).unique (HasDerivAt.fun_finsetProd (u:=.univ) fun j _=>(de (os.differentiable one_ne_zero) x i j k).div_const √nor),Finset.sum_eq_single i (fun j _ h=>by simp [h]) (by simp),Ps,←Finset.prod_erase_mul _ _ (Finset.mem_univ i)]
  --> ⊢ (∏ j ∈ Finset.univ.erase i, orb ((x + 0 • ev i k) j) / √nor) • ((if i = i then (fderiv ℝ orb (x i)) (ek k) else 0) / √nor) = (∏ x_1 ∈ Finset.univ.erase i, orb (x x_1) / √nor) * (orb (x i) / √nor) * …
  have:=op U (x i)
  --> this : 0 < orb (x i)
  simp only [zero_smul,add_zero,if_true,smul_eq_mul];/-> ⊢ … * ((fderiv ℝ orb (x i)) (ek k) / √nor) = (∏ x_1 ∈ Finset.univ.erase i, orb (x x_1) / √nor) * (orb (x i) / √nor) * … -/ field_simp
 refine (HI.u fun i=>(t1 U (d4 U) i).mul (1/2)).c (fun x=>?_) (by simp;/-> ⊢ 19 * (2⁻¹ * (nor⁻¹ * kin)) = 19 * kin / 2 / nor -/ ring)
 --> x : Cf  ⊢ ∑ i, 1 / 2 * (Ps x ^ 2 * ∑ k, ((fderiv ℝ orb (x i)) (ek k) / orb (x i)) ^ 2) = KE Ps x
 simp only [KE,e,Finset.mul_sum]
 --> ⊢ ∑ x_1, ∑ i, 1 / 2 * (Ps x ^ 2 * ((fderiv ℝ orb (x x_1)) (ek i) / orb (x x_1)) ^ 2) = ∑ x_1, ∑ x_2, (Ps x * ((fderiv ℝ orb (x x_1)) (ek x_2) / orb (x x_1))) ^ 2 / 2
 iterate 2 refine Finset.sum_congr rfl fun _ _=>?_
 --> x✝³ : Fin 19;  x✝² : x✝³ ∈ Finset.univ;  x✝¹ : Fin 3;  x✝ : x✝¹ ∈ Finset.univ
 --> ⊢ 1 / 2 * (Ps x ^ 2 * ((fderiv ℝ orb (x x✝³)) (ek x✝¹) / orb (x x✝³)) ^ 2) = (Ps x * ((fderiv ℝ orb (x x✝³)) (ek x✝¹) / orb (x x✝³))) ^ 2 / 2
 ring
lemma dom {V f:Cf → ℝ} (h:Integrable fun x=>V x*Ps x^2) (c:Continuous f) (s:HasCompactSupport f):Integrable fun x=>V x*f x^2:=by
 have p (x):0 < Ps x:=Finset.prod_pos fun _ _=>div_pos (op U _) (sqrt_pos.2 U.2)
 have k:Continuous fun x=>(f x/Ps x)^2:=(c.div (ps (n:=0)).continuous fun x=>(p x).ne').pow 2
 obtain ⟨C,b⟩:=k.bounded_above_of_compact_support (s.mono fun x a b=>a (by simp [b]))
 --> C : ℝ;  b : ∀ (x : Cf), ‖(f x / Ps x) ^ 2‖ ≤ C
 exact (h.bdd_mul k.aestronglyMeasurable (.of_forall b)).congr (.of_forall fun x=>by have:=p x;dsimp only;/-> x : Cf;  this : 0 < Ps x  ⊢ (f x / Ps x) ^ 2 * (V x * Ps x ^ 2) = V x * f x ^ 2 -/ field_simp)
end
lemma en (f):particles.energy f=∫x,KE f x+(Rp x-At 0 x+78/3.747)*f x^2:=by
 have c (a:ℝ) (i:Fin 19):![a,a,a,a,a,a,a,a,a,a,a,a,a,a,a,a,a,a,a] i=a:=by fin_cases i <;> rfl
 have z:‖Z 1.183-Z (-2.564)‖=3.747:=by rw [←sqrt_sq (norm_nonneg _),zd,sqrt_sq] <;> norm_num
 have n:nuclei=[(13,Z 1.183),(6,Z (-2.564))]:=rfl
 refine integral_congr_ae (.of_forall fun x=>?_)
 --> x : Fin 19 → Space
 --> ⊢ (fun x => kinetic particles.mass f x + particles.potential x * f x ^ 2) x = (fun x => …) x
 simp only [particles,moving,kinetic,c,n,nuclearRepulsion,List.map,List.sum_cons,List.sum_nil,z,KE,Rp,At,add_zero,sqrt_sq (norm_nonneg _),mul_one,neg_mul,one_mul,neg_neg,neg_div,Finset.sum_add_distrib,Finset.sum_neg_distrib]
 --> ⊢ ∑ x_1, ∑ x_2, (fderiv ℝ f x) (Pi.single x_1 (EuclideanSpace.single x_2 1)) ^ 2 / 2 + (∑ x_1, ∑ x_2 < x_1, 1 / ‖x x_1 - x x_2‖ + (-∑ x_1, 13 / ‖x x_1 - Z 1.183‖ + -∑ x_1, 6 / ‖x x_1 - Z (-2.564)‖) + 13 * 6 / 3.747) * f x ^ 2 = ∑ i, ∑ k, (fderiv ℝ f x) (ev i k) ^ 2 / 2 + (∑ x_1, ∑ x_2 < x_1, 1 / ‖x x_1 - x x_2‖ - (∑ x_1, 13 / ‖x x_1 - Z 1.183‖ + ∑ x_1, 6 / ‖x x_1 - Z (-2.564)‖) + 78 / 3.747) * f x ^ 2
 ring
lemma ci {f g:Cf → ℝ} (s:HasCompactSupport f) (c:Continuous g) (h:∀x,f x=0 → fderiv ℝ f x=0 → g x=0):Integrable g:=
 c.integrable_of_hasCompactSupport (.intro s fun x k=>h x (image_eq_zero_of_notMem_tsupport k) (fderiv_of_notMem_tsupport ℝ k))
lemma vari {q:ℝ} (h:∀f,particles.IsState f → q ≤ particles.energy f) {f:Cf → ℝ} (c:ContDiff ℝ (⊤:ℕ∞) f) (s:HasCompactSupport f) (a:∀i j x,f (x∘Equiv.swap i j)=f x) (p:0 < ∫x,f x^2):q ≤ particles.energy f/∫x,f x^2:=by
 obtain ⟨r,e⟩:∃r:ℝ,r^2=(∫x,f x^2)⁻¹:=⟨_,sq_sqrt (by positivity)⟩
 refine (h (fun x=>r*f x) ⟨by fun_prop,s.mul_left,fun i j _ _ x=>?_,?_⟩).trans_eq ?_
 --> i j : Fin 19;  x✝¹ : i ≠ j
 --> x✝ : ![0, 0, 0, 0, 0, 0, 0, 0, 0, 0, 0, 0, 0, 0, 0, 0, 0, 0, 0] i = ![0, 0, 0, 0, 0, 0, 0, 0, 0, 0, 0, 0, 0, 0, 0, 0, 0, 0, 0] j
 --> x : Fin 19 → Space
 --> ⊢ (fun x => r * f x) (x ∘ ⇑(Equiv.swap i j)) = if ![0, 0, 0, 0, 0, 0, 0, 0, 0, 0, 0, 0, 0, 0, 0, 0, 0, 0, 0] i ∈ [0] then (fun x => r * f x) x else -(fun x => r * f x) x
 · rw [if_pos (by clear * -;revert i;decide)];/-> ⊢ (fun x => r * f x) (x ∘ ⇑(Equiv.swap i j)) = (fun x => r * f x) x -/ simp only [a]
 --> ⊢ ∫ (x : Fin 19 → Space), (fun x => r * f x) x ^ 2 = 1
 · simp only [mul_pow,integral_const_mul,e,inv_mul_cancel₀ p.ne']
 --> ⊢ (particles.energy fun x => r * f x) = particles.energy f / ∫ (x : Cf), f x ^ 2
 rw [div_eq_inv_mul,←e,en,en,←integral_const_mul]
 --> ⊢ ∫ (x : Cf), KE (fun x => r * f x) x + (Rp x - At 0 x + 78 / 3.747) * (r * f x) ^ 2 = ∫ (a : Cf), r ^ 2 * (KE f a + (Rp a - At 0 a + 78 / 3.747) * f a ^ 2)
 refine integral_congr_ae (.of_forall fun x=>?_)
 --> x : Cf  ⊢ (fun x => …) x = (fun a => …) x
 simp only [KE,fderiv_const_mul (c.differentiable (by simp) x),ContinuousLinearMap.smul_apply,smul_eq_mul,mul_pow,mul_div_assoc,←Finset.mul_sum];/-> ⊢ r ^ 2 * ∑ i, ∑ i_1, (fderiv ℝ f x) (ev i i_1) ^ 2 / 2 + (Rp x - At 0 x + 78 / 3.747) * (r ^ 2 * f x ^ 2) = r ^ 2 * (∑ i, ∑ k, (fderiv ℝ f x) (ev i k) ^ 2 / 2 + (Rp x - At 0 x + 78 / 3.747) * f x ^ 2) -/ ring
def LM (F:ℝ → Cf → ℝ):Prop:=(∀t,Integrable (F t))∧Continuous fun t=>∫x,F t x
lemma LM.add {F H} (a:LM F) (b:LM H):LM fun t x=>F t x+H t x:=⟨fun t=>(a.1 t).add (b.1 t),by simp only [integral_add (a.1 _) (b.1 _)];/-> ⊢ Continuous fun t => ∫ (a : Cf), F t a ∂volume + ∫ (a : Cf), H t a ∂volume -/ exact a.2.add b.2⟩
lemma LM.sum {n} {F:Fin n → ℝ → Cf → ℝ} (a:∀i,LM (F i)):LM fun t x=>∑i,F i t x:=by
 have h t:=HI.u fun i=>HI.mk ((a i).1 t) rfl
 --> h : ∀ (t : ℝ), HI (fun x => ∑ i, F i t x) (∑ i, ∫ (x : Cf), F i t x)
 exact ⟨fun t=>(h t).i,by simp only [(h _).e];/-> ⊢ Continuous fun t => ∑ i, ∫ (x : Cf), F i t x -/ exact continuous_finset_sum _ fun i _=>(a i).2⟩
lemma lm {f g:Cf → ℝ} (i:Integrable f) (c:Continuous g) (s:HasCompactSupport g) (n:ℕ):LM fun t x=>t^n*(g (t•x)*f x):=by
 obtain ⟨C,b⟩:=c.bounded_above_of_compact_support s
 --> C : ℝ;  b : ∀ (x : Cf), ‖g x‖ ≤ C
 have j (t:ℝ):Integrable fun x=>g (t•x)*f x:=i.bdd_mul (Continuous.aestronglyMeasurable (by fun_prop)) (.of_forall fun _=>b _)
 refine ⟨fun t=>(j t).const_mul _,?_⟩
 --> ⊢ Continuous fun t => ∫ (x : Cf), (fun t x => t ^ n * (g (t • x) * f x)) t x
 simp only [integral_const_mul]
 --> ⊢ Continuous fun t => t ^ n * ∫ (a : Cf), g (t • a) * f a
 exact (continuous_pow n).mul (continuous_of_dominated (fun t=>(j t).1) (fun t=>.of_forall fun x=>by rw [norm_mul];gcongr;exact b _) (i.norm.const_mul C) (.of_forall fun x=>by fun_prop))
lemma upper (U:UP) {q:ℝ} (h:∀f,particles.IsState f → q ≤ particles.energy f):q ≤ upp:=by
 obtain ⟨g,c,s,z,a⟩:∃g:Cf → ℝ,ContDiff ℝ (⊤:ℕ∞) g∧HasCompactSupport g∧g 0=1∧∀i j x,g (x∘Equiv.swap i j)=g x:=by
  let b:ContDiffBump (0:Space):=⟨1,2,one_pos,one_lt_two⟩
  refine ⟨fun x=>∏i,b (x i),contDiff_prod fun i _=>b.contDiff.comp (by fun_prop),.intro (isCompact_univ_pi fun _=>b.hasCompactSupport) fun x k=>?_,Finset.prod_eq_one fun _ _=>b.one_of_mem_closedBall (by simp [b]),fun i j x=>Equiv.prod_comp _ fun i=>b (x i)⟩
  --> x : Cf;  k : x ∉ Set.univ.pi fun x => tsupport ↑b  ⊢ ∏ i, ↑b (x i) = 0
  obtain ⟨i,k⟩:=not_forall.1 (mt Set.mem_univ_pi.2 k)
  --> i : Fin 19;  k : x i ∉ tsupport ↑b
  exact Finset.prod_eq_zero (Finset.mem_univ i) (image_eq_zero_of_notMem_tsupport k)
 let F (t:ℝ) (x:Cf):=g (t•x)*Ps x
 have fc (t):ContDiff ℝ (⊤:ℕ∞) (F t):=by unfold F;/-> ⊢ ContDiff ℝ ↑⊤ fun x => g (t • x) * Ps x -/ fun_prop
 have l {f:Cf → ℝ} (i:Integrable f):=lm i (c.continuous.mul c.continuous) s.mul_left 0
 --> l : ∀ {f : Cf → ℝ}, Integrable f volume → LM fun t x => t ^ 0 * ((g * g) (t • x) * f x)
 have n:LM fun t x=>F t x^2:=by
  convert l (pN U).i using 3;simp [F];/-> x✝ : Cf  ⊢ (g (x✝¹ • x✝) * Ps x✝) ^ 2 = g (x✝¹ • x✝) * g (x✝¹ • x✝) * Ps x✝ ^ 2 -/ ring
 have V:=((pR U).sub (pA U)).add ((pN U).mul (78/3.747))
 --> V : HI (fun x => Rp x * Ps x ^ 2 - At 0 x * Ps x ^ 2 + 78 / 3.747 * Ps x ^ 2) (171 * rep / nor ^ 2 - 19 * (13 * att 1.183 + 6 * att (-2.564)) / nor + 78 / 3.747 * 1)
 have v:LM fun t x=>(Rp x-At 0 x+78/3.747)*F t x^2:=by
  convert l V.i using 3;simp [F];/-> x✝ : Cf  ⊢ (Rp x✝ - At 0 x✝ + 78 / 3.747) * (g (x✝¹ • x✝) * Ps x✝) ^ 2 = g (x✝¹ • x✝) * g (x✝¹ • x✝) * (Rp x✝ * Ps x✝ ^ 2 - At 0 x✝ * Ps x✝ ^ 2 + 78 / 3.747 * Ps x✝ ^ 2) -/ ring
 have K (i k):LM fun t x=>fderiv ℝ (F t) x (ev i k)^2/2:=by
  have p0:=(ps (n:=0)).continuous
  --> p0 : Continuous Ps
  have p1:=ps.continuous_fderiv one_ne_zero
  --> p1 : Continuous (fderiv ℝ Ps)
  have g1:Continuous fun x=>fderiv ℝ g x (ev i k):=(c.continuous_fderiv (by simp)).clm_apply continuous_const
  have I:Integrable fun x=>fderiv ℝ Ps x (ev i k)^2/2:=by
   refine (pK U).i.mono' (Continuous.aestronglyMeasurable (by fun_prop)) (.of_forall fun x=>?_)
   --> x : Cf  ⊢ ‖(fderiv ℝ Ps x) (ev i k) ^ 2 / 2‖ ≤ KE Ps x
   rw [norm_of_nonneg (by positivity),KE,←Fintype.sum_prod_type']
   --> ⊢ (fderiv ℝ Ps x) (ev i k) ^ 2 / 2 ≤ ∑ x_1, (fderiv ℝ Ps x) (ev x_1.1 x_1.2) ^ 2 / 2
   exact Finset.single_le_sum (f:=fun p:Fin 19×Fin 3=>fderiv ℝ Ps x (ev p.1 p.2)^2/2) (fun _ _=>by positivity) (Finset.mem_univ (i,k))
  have J:Integrable fun x=>Ps x*fderiv ℝ Ps x (ev i k):=by
   refine (I.add (pN U).i).mono' (Continuous.aestronglyMeasurable (by fun_prop)) (.of_forall fun x=>?_)
   --> x : Cf
   --> ⊢ ‖Ps x * (fderiv ℝ Ps x) (ev i k)‖ ≤ ((fun x => (fderiv ℝ Ps x) (ev i k) ^ 2 / 2) + fun x => Ps x ^ 2) x
   simp only [norm_eq_abs,abs_le,Pi.add_apply]
   --> ⊢ -((fderiv ℝ Ps x) (ev i k) ^ 2 / 2 + Ps x ^ 2) ≤ Ps x * (fderiv ℝ Ps x) (ev i k) ∧ Ps x * (fderiv ℝ Ps x) (ev i k) ≤ (fderiv ℝ Ps x) (ev i k) ^ 2 / 2 + Ps x ^ 2
   generalize fderiv ℝ Ps x (ev i k)=y
   --> y : ℝ  ⊢ -(y ^ 2 / 2 + Ps x ^ 2) ≤ Ps x * y ∧ Ps x * y ≤ y ^ 2 / 2 + Ps x ^ 2
   constructor <;> nlinarith [sq_nonneg (y+Ps x),sq_nonneg (y-Ps x),sq_nonneg (Ps x)]
  have e (t x):fderiv ℝ (F t) x=_:=(((c.differentiable (by simp) (t•x)).hasFDerivAt.comp x ((hasFDerivAt_id x).const_smul t)).mul (ps.differentiable one_ne_zero x).hasFDerivAt).fderiv
  --> e : ∀ (t : ℝ) (x : Cf), fderiv ℝ (F t) x = (g ∘ HSMul.hSMul t) x • fderiv ℝ Ps x + Ps x • fderiv ℝ g (t • x) ∘SL (t • ContinuousLinearMap.id ℝ Cf)
  convert ((l I).add (lm J (g1.mul c.continuous) s.mul_left 1)).add (lm ((pN U).i.div_const 2) (g1.mul g1) (s.fderiv_apply ℝ _).mul_left 2) using 3
  --> x✝ : Cf
  --> ⊢ (fderiv ℝ (F x✝¹) x✝) (ev i k) ^ 2 / 2 = x✝¹ ^ 0 * ((g * g) (x✝¹ • x✝) * (fun x => (fderiv ℝ Ps x) (ev i k) ^ 2 / 2) x✝) + x✝¹ ^ 1 * (((fun x => (fderiv ℝ g x) (ev i k)) * g) (x✝¹ • x✝) * (Ps x✝ * (fderiv ℝ Ps x✝) (ev i k))) + x✝¹ ^ 2 * (((fun x => (fderiv ℝ g x) (ev i k)) * fun x => (fderiv ℝ g x) (ev i k)) (x✝¹ • x✝) * (Ps x✝ ^ 2 / 2))
  rw [e];simp;/-> ⊢ (g (x✝¹ • x✝) * (fderiv ℝ Ps x✝) (ev i k) + Ps x✝ * (x✝¹ * (fderiv ℝ g (x✝¹ • x✝)) (ev i k))) ^ 2 / 2 = g (x✝¹ • x✝) * g (x✝¹ • x✝) * ((fderiv ℝ Ps x✝) (ev i k) ^ 2 / 2) + x✝¹ * ((fderiv ℝ g (x✝¹ • x✝)) (ev i k) * g (x✝¹ • x✝) * (Ps x✝ * (fderiv ℝ Ps x✝) (ev i k))) + x✝¹ ^ 2 * ((fderiv ℝ g (x✝¹ • x✝)) (ev i k) * (fderiv ℝ g (x✝¹ • x✝)) (ev i k) * (Ps x✝ ^ 2 / 2)) -/ ring
 have E:=((LM.sum fun i=>LM.sum (K i)).add v).2
 --> E : Continuous fun t => ∫ (x : Cf), (fun t x => ∑ i, ∑ i_1, (fderiv ℝ (F t) x) (ev i i_1) ^ 2 / 2 + (Rp x - At 0 x + 78 / 3.747) * F t x ^ 2) t x
 have E':Continuous fun t=>particles.energy (F t):=by simp only [en];/-> ⊢ Continuous fun t => ∫ (x : Cf), KE (F t) x + (Rp x - At 0 x + 78 / 3.747) * F t x ^ 2 -/ exact E
 have f0:F 0=Ps:=by ext x;/-> x : Cf  ⊢ F 0 x = Ps x -/ simp [F,z]
 have N:=(n.2.tendsto 0).mono_left (nhdsWithin_le_nhds (s:=Set.Ioi 0))
 --> N : Tendsto (fun t => ∫ (x : Cf), (fun t x => F t x ^ 2) t x) (𝓝[>] 0) (𝓝 (∫ (x : Cf), (fun t x => F t x ^ 2) 0 x))
 simp only [f0,(pN U).e] at N
 --> N : Tendsto (fun t => ∫ (x : Cf), F t x ^ 2) (𝓝[>] 0) (𝓝 1)
 refine (ge_of_tendsto (((E'.tendsto 0).mono_left nhdsWithin_le_nhds).div N one_ne_zero) ?_).trans_eq ?_
 --> ⊢ ∀ᶠ (c : ℝ) in 𝓝[>] 0, q ≤ ((fun t => particles.energy (F t)) / fun t => ∫ (x : Cf), F t x ^ 2) c
 · filter_upwards [self_mem_nhdsWithin,N.eventually (lt_mem_nhds one_pos)] with t p r
   --> t : ℝ;  p : t ∈ Set.Ioi 0;  r : 0 < ∫ (x : Cf), F t x ^ 2
   --> ⊢ q ≤ ((fun t => particles.energy (F t)) / fun t => ∫ (x : Cf), F t x ^ 2) t
   refine vari h (fc t) (s.comp_smul (ne_of_gt p)).mul_right (fun i j x=>?_) r
   --> i j : Fin 19;  x : Fin 19 → Space  ⊢ F t (x ∘ ⇑(Equiv.swap i j)) = F t x
   exact congrArg₂ (·*·) (a i j (t•x)) (Equiv.prod_comp (Equiv.swap i j) fun i=>orb (x i)/√nor)
 --> ⊢ particles.energy (F 0) / 1 = upp
 rw [f0,div_one,en]
 --> ⊢ ∫ (x : Cf), KE Ps x + (Rp x - At 0 x + 78 / 3.747) * Ps x ^ 2 = upp
 exact (((pK U).add V).c (fun x=>by ring) (by unfold upp;ring)).e
structure LO:Prop where
 a:∀k < 22,0 < tt k∧0 ≤ cc k∧∀j < 10,0 < bb k j∧∀A < 2,0 ≤ ss A k j
 b:∀A < 2,∀j < 30,kn A j ≤ rad A
 c:0 ≤ ee 2∧3 < grid 800000
 d:∀n < 800000,∀A < 2,ch A ≤ cell A (grid n) (grid (n+1)) (alo A (grid n) (grid (n+1))) (uu A (grid (n+1)))
 e:∀A < 2,ee A ≤ 0∧ch A ≤  -ee A*grid 800000
 f:∀n < 800000,grid (n+1)*Numerics.ker (grid n^2) ≤ 1
 g:∑k∈.range 22,cc k/tt k ≤ grid 800000
lemma cover {r:ℝ} (p:0 ≤ r) (N) (h:r < grid N):∃n < N,0 ≤ grid n∧grid n ≤ r∧r ≤ grid (n+1):=by
 induction N with
 --> h : r < grid 0  ⊢ ∃ n < 0, 0 ≤ grid n ∧ grid n ≤ r ∧ r ≤ grid (n + 1)
 | zero=>simp [grid] at h;/-> h : r < 0 -/ linarith
 | succ n I=>
  --> n : ℕ;  I : r < grid n → ∃ n_1 < n, 0 ≤ grid n_1 ∧ grid n_1 ≤ r ∧ r ≤ grid (n_1 + 1)
  --> h : r < grid (n + 1)  ⊢ ∃ n_1 < n + 1, 0 ≤ grid n_1 ∧ grid n_1 ≤ r ∧ r ≤ grid (n_1 + 1)
  rcases lt_or_ge r (grid n) with k|k
  --> k : r < grid n
  · obtain ⟨m,a,b⟩:=I k;/-> m : ℕ;  a : m < n;  b : 0 ≤ grid m ∧ grid m ≤ r ∧ r ≤ grid (m + 1) -/ exact ⟨m,by omega,b⟩
  --> k : grid n ≤ r
  exact ⟨n,by omega,mul_nonneg (by norm_num) (sub_nonneg.2 (one_le_exp (by positivity))),k,h.le⟩
lemma hn {a:ℝ} (h:0 ≤ a):0 ≤ hub a:=by simp only [hub,min_def];/-> ⊢ 0 ≤ (if a ≤ 1 then a else 1) * a - (if a ≤ 1 then a else 1) ^ 2 / 2 -/ split_ifs <;> nlinarith
lemma hs {a b:ℝ} (h:0 ≤ a) (k:0 ≤ b):hub a+hub b ≤ hub (a+b):=by simp only [hub,min_def];split_ifs <;> nlinarith
lemma hm {a b:ℝ} (h:0 ≤ a) (k:a ≤ b):hub a ≤ hub b:=by
 have z:=hs h (sub_nonneg.2 k);rw [add_sub_cancel] at z;linarith [hn (sub_nonneg.2 k)]
lemma tri (f:Fin 19 → Fin 19 → ℝ) (s:∀i j,f i j=f j i):∑i,∑j,f i j=2*(∑i,∑j∈Finset.Iio i,f i j)+∑i,f i i := …  -- left out, as it's much like another proof
def aa (A) (r:ℝ):=∑j∈.range 30,ww A j*max (kn A j-r) 0^2
def ad (A) (r:ℝ):=∑j∈.range 30,-2*ww A j*max (kn A j-r) 0
lemma da (A r):HasDerivAt (aa A) (ad A r) r:=by
 have d (x:ℝ):HasDerivAt (fun x:ℝ=>max x 0^2) (2*max x 0) x:=by
  refine hasDerivAt_of_hasDerivAt_of_ne' (g:=fun x:ℝ=>2*max x 0) (x:=0) (fun y h=>?_) (by fun_prop) (by fun_prop) x
  --> y : ℝ;  h : y ≠ 0  ⊢ HasDerivAt (fun x => max x 0 ^ 2) (2 * max y 0) y
  rcases lt_or_gt_of_ne h with h|h
  --> h : y < 0
  · exact ((hasDerivAt_const y (0:ℝ)).congr_deriv (by simp [h.le])).congr_of_eventuallyEq ((gt_mem_nhds h).mono fun z k=>by simp [k.le])
  --> h : 0 < y
  · exact ((hasDerivAt_pow 2 y).congr_deriv (by simp [h.le])).congr_of_eventuallyEq ((lt_mem_nhds h).mono fun z k=>by simp [k.le])
 exact HasDerivAt.fun_sum fun j _=>(((d _).comp r ((hasDerivAt_id' r).const_sub (kn A j))).const_mul (ww A j)).congr_deriv (by ring)
lemma ac (A):ContDiff ℝ 1 (aa A):=contDiff_one_iff_deriv.2 ⟨fun r=>(da A r).differentiableAt,by rw [funext fun r=>(da A r).deriv];unfold ad;/-> ⊢ Continuous fun r => ∑ j ∈ Finset.range 30, -2 * ww A j * max (kn A j - r) 0 -/ fun_prop⟩
lemma bt (w:ℝ) {a b c:ℝ} (h:a ≤ b) (k:b ≤ c):min (w*a) (w*c) ≤ w*b∧w*b ≤ max (w*a) (w*c):=by
 rcases le_total 0 w with p|p
 · exact ⟨min_le_of_left_le (by nlinarith),le_max_of_le_right (by nlinarith)⟩
 · exact ⟨min_le_of_right_le (by nlinarith),le_max_of_le_left (by nlinarith)⟩
def sd (A) (x:Space):=‖x-Z (zz A)‖^2
def ro (e:ℝ) (A x):=√(sd A x+e)
def FF (e A) (k:Fin 3) (x:Space):=(x k-Z (zz A) k)*(aa A (ro e A x)/ro e A x)
lemma fs {e:ℝ} (h:0 < e) (A k):ContDiff ℝ 1 (FF e A k):=by
 have r:ContDiff ℝ 1 (ro e A):=(((contDiff_id.sub contDiff_const).norm_sq ℝ).add contDiff_const).sqrt fun x=>by positivity
 exact ContDiff.mul (by fun_prop) (((ac A).comp r).div r fun x=>by unfold ro sd;/-> x : Space  ⊢ √(‖x - Z (zz A)‖ ^ 2 + e) ≠ 0 -/ positivity)
section
variable (L:LO)
include L
lemma pn {A k} (a:A < 2) (b:k < 22) (s):0 ≤ phi A k s:=by
 obtain ⟨t,_,h⟩:=L.a k b
 --> t : 0 < tt k;  left✝ : 0 ≤ cc k;  h : ∀ j < 10, 0 < bb k j ∧ ∀ A < 2, 0 ≤ ss A k j
 refine div_nonneg (rnn fun j c=>?_) (vp (by positivity)).le
 --> j : ℕ;  c : j < 10  ⊢ 0 ≤ ss A k j * ov (2 * tt k) (bb k j) s
 have:=(h j c).1;have:=(h j c).2 A a
 --> this✝ : 0 < bb k j;  this : 0 ≤ ss A k j
 unfold ov vol;/-> ⊢ 0 ≤ ss A k j * (rexp (-(2 * tt k * bb k j / (2 * tt k + bb k j)) * s) * (π / (2 * tt k + bb k j) * √(π / (2 * tt k + bb k j)))) -/ positivity
lemma pm {A} (a:A < 2) {r s:ℝ} (l:r ≤ s):pot A s ≤ pot A r:=by
 refine rle fun k b=>?_
 --> k : ℕ;  b : k < 22  ⊢ cc k * hub (phi A k s) ≤ cc k * hub (phi A k r)
 obtain ⟨t,c,h⟩:=L.a k b
 --> t : 0 < tt k;  c : 0 ≤ cc k;  h : ∀ j < 10, 0 < bb k j ∧ ∀ A < 2, 0 ≤ ss A k j
 refine mul_le_mul_of_nonneg_left (hm (pn L a b s) (div_le_div_of_nonneg_right (rle fun j c=>?_) (vp (by positivity)).le)) c
 --> j : ℕ;  c : j < 10  ⊢ ss A k j * ov (2 * tt k) (bb k j) s ≤ ss A k j * ov (2 * tt k) (bb k j) r
 have:=(h j c).1;have:=(h j c).2 A a
 --> this✝ : 0 < bb k j;  this : 0 ≤ ss A k j
 simp only [ov,vol,neg_mul];/-> ⊢ ss A k j * (rexp (-(2 * tt k * bb k j / (2 * tt k + bb k j) * s)) * (π / (2 * tt k + bb k j) * √(π / (2 * tt k + bb k j)))) ≤ ss A k j * (rexp (-(2 * tt k * bb k j / (2 * tt k + bb k j) * r)) * (π / (2 * tt k + bb k j) * √(π / (2 * tt k + bb k j)))) -/ gcongr
lemma kl {r:ℝ} (p:0 < r):Numerics.ker (r^2) ≤ 1/r:=by
 rcases lt_or_ge r (grid 800000) with h|h
 --> h : r < grid 800000
 · obtain ⟨n,a,b,c,d⟩:=cover p.le _ h
   --> n : ℕ;  a : n < 800000;  b : 0 ≤ grid n;  c : grid n ≤ r;  d : r ≤ grid (n + 1)
   refine le_trans ?_ (((le_div_iff₀' (p.trans_le d)).2 (L.f n a)).trans (by gcongr))
   --> ⊢ Numerics.ker (r ^ 2) ≤ Numerics.ker (grid n ^ 2)
   refine rle fun k b=>?_
   --> k : ℕ;  b : k < 22  ⊢ cc k * rexp (-tt k * r ^ 2) ≤ cc k * rexp (-tt k * grid n ^ 2)
   obtain ⟨t,u,_⟩:=L.a k b
   --> t : 0 < tt k;  u : 0 ≤ cc k;  right✝ : ∀ j < 10, 0 < bb k j ∧ ∀ A < 2, 0 ≤ ss A k j
   simp only [neg_mul];/-> ⊢ cc k * rexp (-(tt k * r ^ 2)) ≤ cc k * rexp (-(tt k * grid n ^ 2)) -/ gcongr
 --> h : grid 800000 ≤ r
 calc _ ≤ ∑k∈.range 22,cc k/tt k/r^2:=rle fun k b=>by
        --> k : ℕ;  b : k < 22  ⊢ cc k * rexp (-tt k * r ^ 2) ≤ cc k / tt k / r ^ 2
        obtain ⟨t,u,_⟩:=L.a k b
        --> t : 0 < tt k;  u : 0 ≤ cc k;  right✝ : ∀ j < 10, 0 < bb k j ∧ ∀ A < 2, 0 ≤ ss A k j
        rw [neg_mul,exp_neg,←div_eq_mul_inv,div_div];gcongr;/-> ⊢ tt k * r ^ 2 ≤ rexp (tt k * r ^ 2) -/ linarith [add_one_le_exp (tt k*r^2)]
  _ ≤ r/r^2:=by rw [←Finset.sum_div];gcongr;/-> ⊢ ∑ i ∈ Finset.range 22, cc i / tt i ≤ r -/ exact L.g.trans h
  _=_:=by field_simp
lemma ons (x:Cf) {k} (b:k < 22):(∑i,(hub (phi 0 k (sd 0 (x i)))+hub (phi 1 k (sd 1 (x i)))))-dd k/2 ≤ ∑i,∑j∈Finset.Iio i,exp (-tt k*‖x i-x j‖^2):=by
 obtain ⟨t,_,B⟩:=L.a k b
 --> t : 0 < tt k;  left✝ : 0 ≤ cc k;  B : ∀ j < 10, 0 < bb k j ∧ ∀ A < 2, 0 ≤ ss A k j
 have T:0 < 2*tt k:=by positivity
 have v:0 < vol (4*tt k):=vp (by positivity)
 let P i:=∑A∈.range 2,phi A k (sd A (x i))
 let h i:=min (P i) 1
 let f y:=∑i,h i*G (2*tt k) (x i) y
 let g y:=∑A∈.range 2,∑j∈.range 10,ss A k j*G (bb k j) (Z (zz A)) y
 have o (s):ov (2*tt k) (2*tt k) s=exp (-tt k*s)*vol (4*tt k):=by
  rw [ov,show 2*tt k+2*tt k=4*tt k by ring];congr 2;field_simp;/-> ⊢ -(2 ^ 2 * s) = -(4 * s) -/ ring
 have a1:HI (fun y=>f y*f y/vol (4*tt k)) (∑i,∑j,h i*h j*exp (-tt k*‖x i-x j‖^2)):=by
  simp only [f,Finset.sum_mul_sum,Finset.sum_div]
  --> ⊢ HI (fun y => ∑ x_1, ∑ i, h x_1 * G (2 * tt k) (x x_1) y * (h i * G (2 * tt k) (x i) y) / vol (4 * tt k)) …
  exact .u fun i=>.u fun j=>((go T T (x i) (x j)).mul (h i*h j/vol (4*tt k))).c (fun _=>by ring) (by rw [o];generalize vol (4*tt k)=w at v;/-> i j : Fin 19;  w : ℝ;  v : 0 < w  ⊢ h i * h j / w * (rexp (-tt k * ‖x i - x j‖ ^ 2) * w) = h i * h j * rexp (-tt k * ‖x i - x j‖ ^ 2) -/ field_simp)
 have a2:HI (fun y=>f y*g y/vol (4*tt k)) (∑i,h i*P i):=by
  simp only [f,Finset.sum_mul];simp only [g,P,phi,Finset.mul_sum,Finset.sum_div,sd]
  --> ⊢ HI (fun y => ∑ x_1, ∑ x_2 ∈ Finset.range 2, ∑ i ∈ Finset.range 10, h x_1 * G (2 * tt k) (x x_1) y * (ss x_2 k i * G (bb k i) (Z (zz x_2)) y) / vol (4 * tt k)) (∑ x_1, ∑ x_2 ∈ Finset.range 2, ∑ i ∈ Finset.range 10, h x_1 * (ss x_2 k i * ov (2 * tt k) (bb k i) (‖x x_1 - Z (zz x_2)‖ ^ 2) / vol (4 * tt k)))
  exact .u fun i=>.r _ fun A _=>.r _ fun j c=>((go T (B j c).1 (x i) (Z (zz A))).mul (h i*ss A k j/vol (4*tt k))).c (fun _=>by ring) (by ring)
 have a3:HI (fun y=>g y*g y/vol (4*tt k)) (dd k):=by
  simp only [g,Finset.sum_mul];simp only [dd,Finset.mul_sum,Finset.sum_div]
  --> ⊢ HI (fun y => ∑ x ∈ Finset.range 2, ∑ x_1 ∈ Finset.range 10, ∑ x_2 ∈ Finset.range 2, ∑ i ∈ Finset.range 10, ss x k x_1 * G (bb k x_1) (Z (zz x)) y * (ss x_2 k i * G (bb k i) (Z (zz x_2)) y) / vol (4 * tt k)) (∑ x ∈ Finset.range 2, ∑ x_1 ∈ Finset.range 10, ∑ x_2 ∈ Finset.range 2, ∑ i ∈ Finset.range 10, ss x k x_1 * ss x_2 k i * ov (bb k x_1) (bb k i) ((zz x - zz x_2) ^ 2) / vol (4 * tt k))
  exact .r _ fun A _=>.r _ fun i c=>.r _ fun C _=>.r _ fun j d=>((go (B i c).1 (B j d).1 (Z (zz A)) (Z (zz C))).mul (ss A k i*ss C k j/vol (4*tt k))).c (fun _=>by ring) (by rw [zd];/-> A : ℕ;  x✝¹ : A < 2;  i : ℕ;  c : i < 10;  C : ℕ;  x✝ : C < 2;  j : ℕ;  d : j < 10  ⊢ ss A k i * ss C k j / vol (4 * tt k) * ov (bb k i) (bb k j) ((zz A - zz C) ^ 2) = ss A k i * ss C k j * ov (bb k i) (bb k j) ((zz A - zz C) ^ 2) / vol (4 * tt k) -/ ring)
 have z:=le_of_le_of_eq (integral_nonneg fun y=>(show 0 ≤ (f y-g y)^2/vol (4*tt k) by positivity).trans_eq (by ring)) ((a1.add a3).sub (a2.mul 2)).e
 --> z : 0 ≤ ∑ i, ∑ j, h i * h j * rexp (-tt k * ‖x i - x j‖ ^ 2) + dd k - 2 * ∑ i, h i * P i
 rw [tri _ (fun i j=>by rw [norm_sub_rev];ring)] at z
 --> z : 0 ≤ 2 * ∑ i, ∑ j < i, … + ∑ i, h i * h i * rexp (-tt k * ‖x i - x i‖ ^ 2) + dd k - 2 * ∑ i, h i * P i
 have u:∑i,∑j∈Finset.Iio i,h i*h j*exp (-tt k*‖x i-x j‖^2) ≤ ∑i,∑j∈Finset.Iio i,exp (-tt k*‖x i-x j‖^2):=Finset.sum_le_sum fun i _=>Finset.sum_le_sum fun j _=>mul_le_of_le_one_left (exp_pos _).le (mul_le_one₀ (min_le_right _ _) (le_min (rnn fun A a=>pn L a b _) zero_le_one) (min_le_right _ _))
 have w:∑i,(hub (phi 0 k (sd 0 (x i)))+hub (phi 1 k (sd 1 (x i)))) ≤ ∑i,(h i*P i-h i*h i*exp (-tt k*‖x i-x i‖^2)/2):=Finset.sum_le_sum fun i _=>(hs (pn L two_pos b _) (pn L one_lt_two b _)).trans_eq (by simp [h,P,hub,Finset.sum_range_succ,sq])
 rw [Finset.sum_sub_distrib,←Finset.sum_div] at w
 --> w : … ≤ ∑ x, h x * P x - (∑ i, …) / 2
 linarith
lemma radial {A} (a:A < 2) {r:ℝ} (p:0 < r):ch A ≤ 1.5*aa A r+uu A r*r∧ch A ≤ aa A r+((ad A r-aa A r^2)/2+uu A r)*r:=by
 rcases lt_or_ge r (grid 800000) with h|h
 --> h : r < grid 800000
 · obtain ⟨n,b,_,c,d⟩:=cover p.le _ h
   --> n : ℕ;  b : n < 800000;  left✝ : 0 ≤ grid n;  c : grid n ≤ r;  d : r ≤ grid (n + 1)
   have z:=L.d n b A a
   --> z : ch A ≤ cell A (grid n) (grid (n + 1)) (alo A (grid n) (grid (n + 1))) (uu A (grid (n + 1)))
   generalize grid n=l at *
   --> l : ℝ;  left✝ : 0 ≤ l;  c : l ≤ r
   --> z : ch A ≤ cell A l (grid (n + 1)) (alo A l (grid (n + 1))) (uu A (grid (n + 1)))
   generalize grid (n+1)=s at *
   --> s : ℝ;  d : r ≤ s;  z : ch A ≤ cell A l s (alo A l s) (uu A s)
   have a1:alo A l s ≤ aa A r:=rle fun j _=>(bt _ (by gcongr) (by gcongr)).1
   have a2:aa A r ≤ ahi A l s:=rle fun j _=>(bt _ (by gcongr) (by gcongr)).2
   have a3:dlo A l s ≤ ad A r:=rle fun j _=>(bt _ (by gcongr) (by gcongr)).1
   have a4:aa A r^2 ≤ max (-alo A l s) (ahi A l s)^2:=sq_le_sq' (by linarith [le_max_left (-alo A l s) (ahi A l s)]) (le_max_of_le_right a2)
   have a5:uu A s ≤ uu A r:=by
    have:=pm L a (show r^2 ≤ s^2 by gcongr)
    --> this : pot A (s ^ 2) ≤ pot A (r ^ 2)
    unfold uu;/-> ⊢ (pot A (s ^ 2) - ee A + if s < rad A then ee 2 else 0) ≤ pot A (r ^ 2) - ee A + if r < rad A then ee 2 else 0 -/ split_ifs <;> linarith [L.c.1]
   have m {x y:ℝ} (h:x ≤ y):mm x l s ≤ y*r:=(bt x c d).1.trans (by gcongr)
   obtain ⟨y,z⟩:=le_min_iff.1 z
   --> y : ch A ≤ 1.5 * alo A l s + mm (uu A s) l s
   --> z : ch A ≤ alo A l s + mm ((dlo A l s - max (-alo A l s) (ahi A l s) ^ 2) / 2 + uu A s) l s
   exact ⟨y.trans (add_le_add (by linarith) (m a5)),z.trans (add_le_add a1 (m (by linarith)))⟩
 --> h : grid 800000 ≤ r
 have R:rad A ≤ r:=by unfold rad;/-> ⊢ (if A = 0 then 1.6 else 2.147) ≤ r -/ split_ifs <;> linarith [L.c.2]
 have m (j) (b:j∈Finset.range 30):max (kn A j-r) 0=0:=max_eq_right (by linarith [L.b A a j (by simpa using b)])
 have a1:aa A r=0:=Finset.sum_eq_zero fun j b=>by rw [m j b];/-> j : ℕ;  b : j ∈ Finset.range 30  ⊢ ww A j * 0 ^ 2 = 0 -/ ring
 have a2:ad A r=0:=Finset.sum_eq_zero fun j b=>by rw [m j b];/-> j : ℕ;  b : j ∈ Finset.range 30  ⊢ -2 * ww A j * 0 = 0 -/ ring
 have:0 ≤ pot A (r^2):=rnn fun k b=>mul_nonneg (L.a k b).2.1 (hn (pn L a b _))
 obtain ⟨u,v⟩:=L.e A a
 --> u : ee A ≤ 0;  v : ch A ≤ -ee A * grid 800000
 rw [a1,a2,uu,if_neg R.not_gt];/-> ⊢ ch A ≤ 1.5 * 0 + (pot A (r ^ 2) - ee A + 0) * r ∧ ch A ≤ 0 + ((0 - 0 ^ 2) / 2 + (pot A (r ^ 2) - ee A + 0)) * r -/ constructor <;> nlinarith
lemma atom {e:ℝ} (h:0 < e) {A} (a:A < 2) (x):ee A-(if ro e A x < rad A then ee 2 else 0)+ch A/ro e A x ≤ pot A (sd A x)+∑k,(fderiv ℝ (FF e A k) x (ek k)-FF e A k x^2)/2:=by
 have s:0 ≤ sd A x:=sq_nonneg _
 have p:0 < ro e A x:=by unfold ro;/-> ⊢ 0 < √(sd A x + e) -/ positivity
 have l:sd A x ≤ ro e A x^2:=by rw [ro,sq_sqrt] <;> linarith
 obtain ⟨r,R⟩:∃r,ro e A x=r:=⟨_,rfl⟩
 rw [R] at p l ⊢
 --> l : sd A x ≤ r ^ 2;  p : 0 < r  ⊢ (ee A - if r < rad A then ee 2 else 0) + ch A / r ≤ …
 have d (k):(fderiv ℝ (FF e A k) x (ek k)-FF e A k x^2)/2=aa A r/r/2+(x-Z (zz A)) k^2*((ad A r-aa A r/r-aa A r^2)/r^2/2):=by
  have u:HasDerivAt (fun t:ℝ=>ro e A (x+t•ek k)) (2*(x k-Z (zz A) k)/(2*r)) 0:=(((dn x (Z (zz A)) k).add_const e).sqrt (by positivity)).congr_deriv (by simp [←R,ro,sd])
  rw [(ld ((fs h A k).differentiable one_ne_zero) x (ek k)).unique ((dc x k _).mul (((da A _).comp 0 u).div u (by simpa [R] using p.ne')))]
  --> ⊢ (1 * (aa A (ro e A (x + 0 • ek k)) / ro e A (x + 0 • ek k)) + ((x + 0 • ek k).ofLp k - (Z (zz A)).ofLp k) * ((ad A (ro e A (x + 0 • ek k)) * (2 * (x.ofLp k - (Z (zz A)).ofLp k) / (2 * r)) * ro e A (x + 0 • ek k) - (aa A ∘ fun t => ro e A (x + t • ek k)) 0 * (2 * (x.ofLp k - (Z (zz A)).ofLp k) / (2 * r))) / ro e A (x + 0 • ek k) ^ 2) - FF e A k x ^ 2) / 2 = …
  simp [FF,R];field_simp;/-> ⊢ aa A r * r ^ 2 + (x.ofLp k - (Z (zz A)).ofLp k) ^ 2 * (r * ad A r - aa A r) - aa A r ^ 2 * r * (x.ofLp k - (Z (zz A)).ofLp k) ^ 2 = aa A r * r ^ 2 + (x.ofLp k - (Z (zz A)).ofLp k) ^ 2 * (r * ad A r - aa A r - aa A r ^ 2 * r) -/ ring
 simp only [d,Finset.sum_add_distrib,←Finset.sum_mul,←ns]
 --> ⊢ … ≤ pot A (sd A x) + (∑ x, aa A r / r / 2 + ‖x - Z (zz A)‖ ^ 2 * ((ad A r - aa A r / r - aa A r ^ 2) / r ^ 2 / 2))
 rw [Fin.sum_univ_three,←sd]
 --> ⊢ … ≤ pot A (sd A x) + (aa A r / r / 2 + aa A r / r / 2 + aa A r / r / 2 + sd A x * …)
 obtain ⟨u,v⟩:=radial L a p
 --> u : ch A ≤ 1.5 * aa A r + uu A r * r;  v : ch A ≤ aa A r + ((ad A r - aa A r ^ 2) / 2 + uu A r) * r
 have z:ch A/r ≤ uu A r+3*(aa A r/r/2)+sd A x*((ad A r-aa A r/r-aa A r^2)/r^2/2):=by
  field_simp
  --> ⊢ ch A * r ^ 2 * 2 ≤ r ^ 2 * (r * uu A r * 2 + 3 * aa A r) + sd A x * (r * ad A r - aa A r - r * aa A r ^ 2)
  nlinarith [mul_le_mul_of_nonneg_left u (sub_nonneg.2 l),mul_le_mul_of_nonneg_left v s]
 unfold uu at z;/-> z : ch A / r ≤ (pot A (r ^ 2) - ee A + if r < rad A then ee 2 else 0) + 3 * (aa A r / r / 2) + … -/ linarith [pm L a l]
lemma fld {e:ℝ} (h:0 < e):∃F:Fin 3 → Space → ℝ,(∀k,ContDiff ℝ 1 (F k))∧∀x,ee 0+ee 1-ee 2+(13/ro e 0 x+6/ro e 1 x) ≤ pot 0 (sd 0 x)+pot 1 (sd 1 x)+∑k,(fderiv ℝ (F k) x (ek k)-F k x^2)/2:=by
 refine ⟨fun k=>FF e 0 k+FF e 1 k,fun k=>(fs h 0 k).add (fs h 1 k),fun x=>?_⟩
 --> x : Space
 --> ⊢ … ≤ pot 0 (sd 0 x) + pot 1 (sd 1 x) + ∑ k, ((fderiv ℝ ((fun k => FF e 0 k + FF e 1 k) k) x) (ek k) - (fun k => FF e 0 k + FF e 1 k) k x ^ 2) / 2
 have d A k:=(fs h A k).differentiable one_ne_zero x
 --> d : ∀ (A : ℕ) (k : Fin 3), DifferentiableAt ℝ (FF e A k) x
 have a:=atom L h two_pos x
 --> a : (ee 0 - if ro e 0 x < rad 0 then ee 2 else 0) + ch 0 / ro e 0 x ≤ pot 0 (sd 0 x) + ∑ k, ((fderiv ℝ (FF e 0 k) x) (ek k) - FF e 0 k x ^ 2) / 2
 have b:=atom L h one_lt_two x
 --> b : (ee 1 - if ro e 1 x < rad 1 then ee 2 else 0) + ch 1 / ro e 1 x ≤ pot 1 (sd 1 x) + ∑ k, ((fderiv ℝ (FF e 1 k) x) (ek k) - FF e 1 k x ^ 2) / 2
 rw [show ch 0=13 by simp [ch]] at a
 --> a : … + 13 / ro e 0 x ≤ …
 rw [show ch 1=6 by simp [ch]] at b
 --> b : … + 6 / ro e 1 x ≤ …
 have z {A} (a:A < 2) (r:rad A ≤ ro e A x) (k):FF e A k x=0:=by
  have:aa A (ro e A x)=0:=Finset.sum_eq_zero fun j b=>by rw [max_eq_right (by linarith [L.b A a j (by simpa using b)])];ring
  simp [FF,this]
 have l (A):‖x-Z (zz A)‖ ≤ ro e A x:=le_sqrt_of_sq_le (by unfold sd;/-> A : ℕ  ⊢ ‖x - Z (zz A)‖ ^ 2 ≤ ‖x - Z (zz A)‖ ^ 2 + e -/ linarith)
 have D:‖Z (zz 0)-Z (zz 1)‖=rad 0+rad 1:=by rw [←sqrt_sq (norm_nonneg _),zd,sqrt_sq] <;> norm_num [zz,rad]
 have t:=dist_triangle_left (Z (zz 0)) (Z (zz 1)) x
 --> t : dist (Z (zz 0)) (Z (zz 1)) ≤ dist x (Z (zz 0)) + dist x (Z (zz 1))
 simp only [dist_eq_norm] at t
 --> t : ‖Z (zz 0) - Z (zz 1)‖ ≤ ‖x - Z (zz 0)‖ + ‖x - Z (zz 1)‖
 simp only [fderiv_add (d 0 _) (d 1 _),ContinuousLinearMap.add_apply,Pi.add_apply,Fin.sum_univ_three] at a b ⊢
 --> a : … ≤ pot 0 (sd 0 x) + (((fderiv ℝ (FF e 0 0) x) (ek 0) - FF e 0 0 x ^ 2) / 2 + ((fderiv ℝ (FF e 0 1) x) (ek 1) - FF e 0 1 x ^ 2) / 2 + ((fderiv ℝ (FF e 0 2) x) (ek 2) - FF e 0 2 x ^ 2) / 2)
 --> b : … ≤ pot 1 (sd 1 x) + (((fderiv ℝ (FF e 1 0) x) (ek 0) - FF e 1 0 x ^ 2) / 2 + ((fderiv ℝ (FF e 1 1) x) (ek 1) - FF e 1 1 x ^ 2) / 2 + ((fderiv ℝ (FF e 1 2) x) (ek 2) - FF e 1 2 x ^ 2) / 2)
 --> ⊢ … ≤ pot 0 (sd 0 x) + pot 1 (sd 1 x) + (((fderiv ℝ (FF e 0 0) x) (ek 0) + (fderiv ℝ (FF e 1 0) x) (ek 0) - (FF e 0 0 x + FF e 1 0 x) ^ 2) / 2 + ((fderiv ℝ (FF e 0 1) x) (ek 1) + (fderiv ℝ (FF e 1 1) x) (ek 1) - (FF e 0 1 x + FF e 1 1 x) ^ 2) / 2 + ((fderiv ℝ (FF e 0 2) x) (ek 2) + (fderiv ℝ (FF e 1 2) x) (ek 2) - (FF e 0 2 x + FF e 1 2 x) ^ 2) / 2)
 rcases le_or_gt (rad 0) (ro e 0 x) with r|r
 --> r : rad 0 ≤ ro e 0 x
 · simp only [z two_pos r,if_neg r.not_gt] at a ⊢;/-> a : ee 0 - 0 + 13 / ro e 0 x ≤ pot 0 (sd 0 x) + (((fderiv ℝ (FF e 0 0) x) (ek 0) - 0 ^ 2) / 2 + ((fderiv ℝ (FF e 0 1) x) (ek 1) - 0 ^ 2) / 2 + ((fderiv ℝ (FF e 0 2) x) (ek 2) - 0 ^ 2) / 2)  ⊢ … ≤ pot 0 (sd 0 x) + pot 1 (sd 1 x) + ((… - (0 + FF e 1 0 x) ^ 2) / 2 + (… - (0 + FF e 1 1 x) ^ 2) / 2 + (… - (0 + FF e 1 2 x) ^ 2) / 2) -/ split_ifs at b <;> linarith [L.c.1]
 --> r : ro e 0 x < rad 0
 have q:rad 1 ≤ ro e 1 x:=by linarith [l 0,l 1]
 simp only [z one_lt_two q,if_neg q.not_gt,if_pos r] at a b ⊢;/-> a : ee 0 - ee 2 + 13 / ro e 0 x ≤ …;  b : ee 1 - 0 + 6 / ro e 1 x ≤ pot 1 (sd 1 x) + (((fderiv ℝ (FF e 1 0) x) (ek 0) - 0 ^ 2) / 2 + ((fderiv ℝ (FF e 1 1) x) (ek 1) - 0 ^ 2) / 2 + ((fderiv ℝ (FF e 1 2) x) (ek 2) - 0 ^ 2) / 2)  ⊢ … ≤ pot 0 (sd 0 x) + pot 1 (sd 1 x) + ((… - (FF e 0 0 x + 0) ^ 2) / 2 + (… - (FF e 0 1 x + 0) ^ 2) / 2 + (… - (FF e 0 2 x + 0) ^ 2) / 2) -/ linarith
lemma rl:∀ᵐx:Cf,(∑i,(pot 0 (sd 0 (x i))+pot 1 (sd 1 (x i))))-∑k∈.range 22,cc k*dd k/2 ≤ Rp x:=by
 have n (i j:Fin 19):∀ᵐx:Cf,j < i → x i-x j≠0:=by
  by_cases h:j < i
  swap;/-> h : ¬j < i -/ simp [h]
  --> h : j < i
  let l:Cf→ₗ[ℝ]Space:=LinearMap.proj (R:=ℝ) (φ:=fun _=>Space) i-LinearMap.proj j
  have z:=Measure.addHaar_submodule volume l.ker (fun e=>by have:ev i 0∈l.ker:=e▸Submodule.mem_top;/-> e : l.ker = ⊤  ⊢ False -/ simp [l,h.ne] at this)
  --> z : volume ↑l.ker = 0
  exact (measure_eq_zero_iff_ae_notMem.1 z).mono fun x a _=>a
 filter_upwards [ae_all_iff.2 fun i=>ae_all_iff.2 (n i)] with x h
 --> x : Cf;  h : ∀ (i i_1 : Fin 19), i_1 < i → x i - x i_1 ≠ 0
 have z:=rle fun k b=>mul_le_mul_of_nonneg_left (ons L x b) (L.a k b).2.1
 --> z : ∑ i ∈ Finset.range 22, cc i * (∑ i_1, (hub (phi 0 i (sd 0 (x i_1))) + hub (phi 1 i (sd 1 (x i_1)))) - dd i / 2) ≤ ∑ i ∈ Finset.range 22, cc i * ∑ i_1, ∑ j < i_1, rexp (-tt i * ‖x i_1 - x j‖ ^ 2)
 simp only [mul_sub,Finset.sum_sub_distrib,Finset.mul_sum] at z
 --> z : ∑ x_1 ∈ Finset.range 22, ∑ i, cc x_1 * (hub (phi 0 x_1 (sd 0 (x i))) + hub (phi 1 x_1 (sd 1 (x i)))) - ∑ x ∈ Finset.range 22, cc x * (dd x / 2) ≤ ∑ x_1 ∈ Finset.range 22, ∑ x_2, ∑ i < x_2, cc x_1 * rexp (-tt x_1 * ‖x x_2 - x i‖ ^ 2)
 simp only [Finset.sum_comm (s:=Finset.range 22)] at z
 --> z : ∑ y, ∑ x_1 ∈ Finset.range 22, cc x_1 * (hub (phi 0 x_1 (sd 0 (x y))) + hub (phi 1 x_1 (sd 1 (x y)))) - … ≤ ∑ x_1, ∑ y < x_1, ∑ x_2 ∈ Finset.range 22, cc x_2 * rexp (-tt x_2 * ‖x x_1 - x y‖ ^ 2)
 refine le_trans ?_ (z.trans (Finset.sum_le_sum fun i _=>Finset.sum_le_sum fun j b=>kl L (norm_pos_iff.2 (h i j (Finset.mem_Iio.1 b)))))
 --> ⊢ … ≤ ∑ y, ∑ x_1 ∈ Finset.range 22, cc x_1 * (hub (phi 0 x_1 (sd 0 (x y))) + hub (phi 1 x_1 (sd 1 (x y)))) - ∑ x ∈ Finset.range 22, cc x * (dd x / 2)
 simp only [pot,mul_add,Finset.sum_add_distrib,mul_div_assoc,le_refl]
lemma lower (U:UP) (f) (S:particles.IsState f):low ≤ particles.energy f:=by
 obtain ⟨c,s,_,n⟩:=S
 --> c : ContDiff ℝ (↑⊤) f;  s : HasCompactSupport f;  left✝ : particles.Allowed f
 --> n : ∫ (x : Fin 19 → Space), f x ^ 2 = 1
 have c0:=c.continuous
 --> c0 : Continuous f
 have c1:=c.continuous_fderiv (by simp)
 --> c1 : Continuous (fderiv ℝ f)
 have d:=c.differentiable (by simp)
 --> d : Differentiable ℝ f
 have N:=HI.p n one_pos
 --> N : HI (fun x => f x ^ 2) 1
 have K:=HI.mk (ci (g:=KE f) s (by unfold KE;fun_prop) fun x a b=>by simp [KE,b]) rfl
 --> K : HI (KE f) (∫ (x : Cf), KE f x)
 have R:=HI.mk (dom U (pR U).i c0 s) rfl
 --> R : HI (fun x => Rp x * f x ^ 2) (∫ (x : Cf), Rp x * f x ^ 2)
 have A:=HI.mk (dom U (pA U).i c0 s) rfl
 --> A : HI (fun x => At 0 x * f x ^ 2) (∫ (x : Cf), At 0 x * f x ^ 2)
 have ne (z):∀ᵐx:Cf,∀i,0 < ‖x i-Z z‖:=ae_all_iff.2 fun i=>(Measure.ae_eval_ne (fun _:Fin 19=>(volume:Measure Space)) i (Z z)).mono fun x h=>norm_pos_iff.2 (sub_ne_zero.2 h)
 have M (e):AEStronglyMeasurable (fun x=>At e x*f x^2) volume:=Measurable.aestronglyMeasurable (by unfold At;/-> e : ℝ  ⊢ Measurable fun x => (∑ i, (13 / √(‖x i - Z 1.183‖ ^ 2 + e) + 6 / √(‖x i - Z (-2.564)‖ ^ 2 + e))) * f x ^ 2 -/ fun_prop)
 have B (e:ℝ) (h:0 < e):∀ᵐx,‖At e x*f x^2‖ ≤ At 0 x*f x^2:=by
  filter_upwards [ne 1.183,ne (-2.564)] with x a b
  --> x : Cf;  a : ∀ (i : Fin 19), 0 < ‖x i - Z 1.183‖;  b : ∀ (i : Fin 19), 0 < ‖x i - Z (-2.564)‖
  unfold At;rw [norm_of_nonneg (by positivity)]
  --> ⊢ (∑ i, (13 / √(‖x i - Z 1.183‖ ^ 2 + e) + 6 / √(‖x i - Z (-2.564)‖ ^ 2 + e))) * f x ^ 2 ≤ (∑ i, (13 / √(‖x i - Z 1.183‖ ^ 2 + 0) + 6 / √(‖x i - Z (-2.564)‖ ^ 2 + 0))) * f x ^ 2
  refine mul_le_mul_of_nonneg_right (Finset.sum_le_sum fun i _=>?_) (sq_nonneg _)
  --> i : Fin 19;  x✝ : i ∈ Finset.univ
  --> ⊢ 13 / √(‖x i - Z 1.183‖ ^ 2 + e) + 6 / √(‖x i - Z (-2.564)‖ ^ 2 + e) ≤ 13 / √(‖x i - Z 1.183‖ ^ 2 + 0) + 6 / √(‖x i - Z (-2.564)‖ ^ 2 + 0)
  have:=a i;have:=b i;/-> this✝ : 0 < ‖x i - Z 1.183‖;  this : 0 < ‖x i - Z (-2.564)‖ -/ gcongr
 have T:Tendsto (fun e=>∫x,At e x*f x^2) (𝓝[>]0) (𝓝 (∫x,At 0 x*f x^2)):=by
  refine tendsto_integral_filter_of_dominated_convergence _ (.of_forall M) (eventually_nhdsWithin_of_forall B) A.i ?_
  --> ⊢ ∀ᵐ (a : Cf), Tendsto (fun n => At n a * f a ^ 2) (𝓝[>] 0) (𝓝 (At 0 a * f a ^ 2))
  filter_upwards [ne 1.183,ne (-2.564)] with x a b
  --> x : Cf;  a : ∀ (i : Fin 19), 0 < ‖x i - Z 1.183‖;  b : ∀ (i : Fin 19), 0 < ‖x i - Z (-2.564)‖
  --> ⊢ Tendsto (fun n => At n x * f x ^ 2) (𝓝[>] 0) (𝓝 (At 0 x * f x ^ 2))
  refine ((tendsto_finset_sum _ fun i _=>?_).mul_const _).mono_left nhdsWithin_le_nhds
  --> i : Fin 19;  x✝ : i ∈ Finset.univ
  --> ⊢ Tendsto (fun n => 13 / √(‖x i - Z 1.183‖ ^ 2 + n) + 6 / √(‖x i - Z (-2.564)‖ ^ 2 + n)) (𝓝 0) (𝓝 (13 / √(‖x i - Z 1.183‖ ^ 2 + 0) + 6 / √(‖x i - Z (-2.564)‖ ^ 2 + 0)))
  have:=a i;have:=b i
  --> this✝ : 0 < ‖x i - Z 1.183‖;  this : 0 < ‖x i - Z (-2.564)‖
  exact ContinuousAt.tendsto (by fun_prop (disch:=positivity))
 have Q:=(K.add R).add (N.mul (78/3.747-low))
 --> Q : HI (fun x => KE f x + Rp x * f x ^ 2 + (78 / 3.747 - low) * f x ^ 2) (((∫ (x : Cf), KE f x) + ∫ (x : Cf), Rp x * f x ^ 2) + (78 / 3.747 - low) * 1)
 have E:particles.energy f=_:=(en f).trans (((Q.sub A).add (N.mul low)).c (fun x=>by ring) rfl).e
 --> E : particles.energy f = (((∫ (x : Cf), KE f x) + ∫ (x : Cf), Rp x * f x ^ 2) + (78 / 3.747 - low) * 1 - ∫ (x : Cf), At 0 x * f x ^ 2) + low * 1
 rw [E,mul_one low,le_add_iff_nonneg_left,sub_nonneg]
 --> ⊢ ∫ (x : Cf), At 0 x * f x ^ 2 ≤ ((∫ (x : Cf), KE f x) + ∫ (x : Cf), Rp x * f x ^ 2) + (78 / 3.747 - low) * 1
 refine le_of_tendsto T (eventually_nhdsWithin_of_forall fun e h=>?_)
 --> e : ℝ;  h : e ∈ Set.Ioi 0
 --> ⊢ ∫ (x : Cf), At e x * f x ^ 2 ≤ ((∫ (x : Cf), KE f x) + ∫ (x : Cf), Rp x * f x ^ 2) + (78 / 3.747 - low) * 1
 obtain ⟨F,C,H⟩:=fld L h
 --> F : Fin 3 → Space → ℝ;  C : ∀ (k : Fin 3), ContDiff ℝ 1 (F k)
 --> H : ∀ (x : Space), ee 0 + ee 1 - ee 2 + (13 / ro e 0 x + 6 / ro e 1 x) ≤ pot 0 (sd 0 x) + pot 1 (sd 1 x) + ∑ k, ((fderiv ℝ (F k) x) (ek k) - F k x ^ 2) / 2
 let D (i k) (x:Cf):=fderiv ℝ (F k) (x i) (ek k)*f x^2/2+F k (x i)*f x*fderiv ℝ f x (ev i k)
 have I (i k):HI (D i k) 0:=by
  have:=(C k).continuous
  --> this : Continuous (F k)
  have:=(C k).continuous_fderiv one_ne_zero
  --> this : Continuous (fderiv ℝ (F k))
  have u:=(C k).differentiable one_ne_zero
  --> u : Differentiable ℝ (F k)
  exact ibp (f:=fun x:Cf=>F k (x i)*f x^2/2) (ev i k) (by fun_prop) (fun x=>(((de u x i i k).mul ((ld d x (ev i k)).pow 2)).div_const 2).congr_deriv (by simp [D];ring)) (ci s (by fun_prop) fun x a _=>by simp [a]) (ci s (by unfold D;fun_prop) fun x a _=>by simp [D,a])
 have W:=Q.add (HI.u fun i=>HI.u (I i))
 --> W : HI (fun x => KE f x + Rp x * f x ^ 2 + (78 / 3.747 - low) * f x ^ 2 + ∑ i, ∑ i_1, D i i_1 x) (((∫ (x : Cf), KE f x) + ∫ (x : Cf), Rp x * f x ^ 2) + (78 / 3.747 - low) * 1 + ∑ i, ∑ i, 0)
 simp only [Finset.sum_const_zero,add_zero] at W
 --> W : HI … (… + (78 / 3.747 - low) * 1)
 rw [←W.e]
 --> ⊢ ∫ (x : Cf), At e x * f x ^ 2 ≤ ∫ (x : Cf), KE f x + Rp x * f x ^ 2 + (78 / 3.747 - low) * f x ^ 2 + ∑ i, ∑ i_1, D i i_1 x
 refine integral_mono_ae (A.i.mono' (M e) (B e h)) W.i ?_
 --> ⊢ (fun x => At e x * f x ^ 2) ≤ᵐ[volume] fun x => …
 filter_upwards [rl L] with x r
 --> x : Cf
 --> r : ∑ i, (pot 0 (sd 0 (x i)) + pot 1 (sd 1 (x i))) - ∑ k ∈ Finset.range 22, cc k * dd k / 2 ≤ Rp x
 --> ⊢ At e x * f x ^ 2 ≤ KE f x + Rp x * f x ^ 2 + (78 / 3.747 - low) * f x ^ 2 + ∑ i, ∑ i_1, D i i_1 x
 have u:=Finset.sum_le_sum (s:=.univ) fun i _=>H (x i)
 --> u : ∑ i, (ee 0 + ee 1 - ee 2 + (13 / ro e 0 (x i) + 6 / ro e 1 (x i))) ≤ ∑ i, (pot 0 (sd 0 (x i)) + pot 1 (sd 1 (x i)) + ∑ k, ((fderiv ℝ (F k) (x i)) (ek k) - F k (x i) ^ 2) / 2)
 have a:∑i,(13/ro e 0 (x i)+6/ro e 1 (x i))=At e x:=by simp [At,ro,sd,zz]
 rw [Finset.sum_add_distrib,a,Finset.sum_add_distrib,Finset.sum_const,Finset.card_fin,nsmul_eq_mul] at u
 --> u : ↑19 * (ee 0 + ee 1 - ee 2) + At e x ≤ ∑ x_1, (pot 0 (sd 0 (x x_1)) + pot 1 (sd 1 (x x_1))) + ∑ x_1, ∑ k, ((fderiv ℝ (F k) (x x_1)) (ek k) - F k (x x_1) ^ 2) / 2
 have v:(∑i,∑k,(fderiv ℝ (F k) (x i) (ek k)-F k (x i)^2)/2)*f x^2 ≤ KE f x+∑i,∑k,D i k x:=by
  simp only [KE,Finset.sum_mul,←Finset.sum_add_distrib,D]
  --> ⊢ ∑ x_1, ∑ i, ((fderiv ℝ (F i) (x x_1)) (ek i) - F i (x x_1) ^ 2) / 2 * f x ^ 2 ≤ ∑ x_1, ∑ x_2, ((fderiv ℝ f x) (ev x_1 x_2) ^ 2 / 2 + ((fderiv ℝ (F x_2) (x x_1)) (ek x_2) * f x ^ 2 / 2 + F x_2 (x x_1) * f x * (fderiv ℝ f x) (ev x_1 x_2)))
  exact Finset.sum_le_sum fun i _=>Finset.sum_le_sum fun k _=>by linarith [sq_nonneg (fderiv ℝ f x (ev i k)+F k (x i)*f x)]
 have w:At e x-Rp x-(78/3.747-low) ≤ ∑i,∑k,(fderiv ℝ (F k) (x i) (ek k)-F k (x i)^2)/2:=by unfold low;push_cast at u;/-> u : 19 * (ee 0 + ee 1 - ee 2) + At e x ≤ …  ⊢ At e x - Rp x - (78 / 3.747 - (19 * (ee 0 + ee 1 - ee 2) - ∑ k ∈ Finset.range 22, cc k * dd k / 2 + 78 / 3.747)) ≤ … -/ linarith
 linarith [mul_le_mul_of_nonneg_right w (sq_nonneg (f x))]
end
lemma both (U:UP) (L:LO):low ≤ quantity∧quantity ≤ upp:=by
 have b:∀y∈particles.energy '' {f|particles.IsState f},low ≤ y:=by rintro _ ⟨f,h,rfl⟩;/-> f : (Fin 19 → Space) → ℝ;  h : f ∈ {f | particles.IsState f}  ⊢ low ≤ particles.energy f -/ exact lower L U f h
 refine ⟨le_csInf ?_ b,upper U fun f h=>csInf_le ⟨_,b⟩ ⟨f,h,rfl⟩⟩
 --> ⊢ (particles.energy '' {ψ | particles.IsState ψ}).Nonempty
 by_contra n
 --> n : ¬(particles.energy '' {ψ | particles.IsState ψ}).Nonempty  ⊢ False
 linarith [upper U (q:=upp+1) fun f h=>(n ⟨_,f,h,rfl⟩).elim]
end
theorem main : Facts → Claim (-751.038) ∧ ¬Claim (-622.074) := by
  rintro ⟨u,a,b,c,d,e,f,g,h,i⟩
  --> u : (∀ i < 40, 0 < Numerics.al i ∧ 0 < Numerics.co i) ∧ 0 < Numerics.nor
  --> a : ∀ k < 22, 0 < Numerics.tt k ∧ 0 ≤ Numerics.cc k ∧ ∀ j < 10, 0 < Numerics.bb k j ∧ ∀ A < 2, 0 ≤ Numerics.ss A k j
  --> b : ∀ A < 2, ∀ j < 30, Numerics.kn A j ≤ Numerics.rad A
  --> c : 0 ≤ Numerics.ee 2 ∧ 3 < Numerics.grid 800000
  --> d : ∀ n < 800000, ∀ A < 2, Numerics.ch A ≤ Numerics.cell A (Numerics.grid n) (Numerics.grid (n + 1)) (Numerics.alo A (Numerics.grid n) (Numerics.grid (n + 1))) (Numerics.uu A (Numerics.grid (n + 1)))
  --> e : ∀ A < 2, Numerics.ee A ≤ 0 ∧ Numerics.ch A ≤ -Numerics.ee A * Numerics.grid 800000
  --> f : ∀ n < 800000, Numerics.grid (n + 1) * Numerics.ker (Numerics.grid n ^ 2) ≤ 1
  --> g : ∑ k ∈ Finset.range 22, Numerics.cc k / Numerics.tt k ≤ Numerics.grid 800000
  --> h : -751.038 ≤ Numerics.low;  i : Numerics.upp < -622.074 ∧ True
  have k := both u ⟨a,b,c,d,e,f,g⟩
  --> k : Numerics.low ≤ quantity ∧ quantity ≤ Numerics.upp
  unfold Claim
  --> ⊢ -751.038 ≤ quantity ∧ ¬-622.074 ≤ quantity
  constructor <;> linarith [k.1,k.2]
```
